# BNH₅⁺ with bosons: bounds proved in Lean

## Problem

I want rigorous lower and upper bounds on the lowest energy, in hartree, that the following system would have if its 16 electrons were spinless bosons of the same mass and charge: the ion BNH₅⁺ (SMILES B[NH3+]). The lowest energy is the infimum of the spectrum, whether or not the particles stay together. The nuclei are fixed. The Hamiltonian is the nonrelativistic Coulomb one for point charges, with no other interaction. Energies include the repulsion of the fixed nuclei. The Lean file below gives their positions in bohr, and the masses in electron masses.

## Result

The exact value is between -173.9644 and -135.5091. The bounds differ by 22% of the size of the lower one.

## The claim in Lean 4

```lean
import Mathlib

open MeasureTheory

abbrev Space := EuclideanSpace ℝ (Fin 3)

/-- `N` quantum particles: their masses, their potential energy, and a condition on their wave function. -/
structure Particles (N : ℕ) where
  mass : Fin N → ℝ
  potential : (Fin N → Space) → ℝ
  Allowed : ((Fin N → Space) → ℝ) → Prop

def Particles.IsState {N : ℕ} (S : Particles N) (ψ : (Fin N → Space) → ℝ) : Prop :=
  ContDiff ℝ (⊤ : ℕ∞) ψ ∧ HasCompactSupport ψ ∧ S.Allowed ψ ∧ ∫ x, ψ x ^ 2 = 1

noncomputable def kinetic {N : ℕ} (mass : Fin N → ℝ) (ψ : (Fin N → Space) → ℝ)
    (x : Fin N → Space) : ℝ :=
  ∑ i, ∑ k, fderiv ℝ ψ x (Pi.single i (EuclideanSpace.single k 1)) ^ 2 / (2 * mass i)

noncomputable def Particles.energy {N : ℕ} (S : Particles N) (ψ : (Fin N → Space) → ℝ) : ℝ :=
  ∫ x, (kinetic S.mass ψ x + S.potential x * ψ x ^ 2)

noncomputable def Particles.groundEnergy {N : ℕ} (S : Particles N) : ℝ :=
  sInf (S.energy '' {ψ | S.IsState ψ})

/-- The Pauli principle for electrons, of which the first `up` have spin up and the rest spin down. -/
def Pauli {N : ℕ} (up : ℕ) (ψ : (Fin N → Space) → ℝ) : Prop :=
  ∀ i j : Fin N, i ≠ j → (i.val < up ↔ j.val < up) → ∀ x, ψ (x ∘ Equiv.swap i j) = -ψ x

/-- The Coulomb energy of electrons at `x`, among nuclei given as (charge, position). -/
noncomputable def coulomb {N : ℕ} (nuclei : List (ℝ × Space)) (x : Fin N → Space) : ℝ :=
  ∑ i, ((∑ j ∈ Finset.Iio i, 1 / ‖x i - x j‖) - (nuclei.map fun n => n.1 / ‖x i - n.2‖).sum)

/-- The Coulomb repulsion of the nuclei, with each pair counted once. -/
noncomputable def nuclearRepulsion : List (ℝ × Space) → ℝ
  | [] => 0
  | n :: rest => (rest.map fun m => n.1 * m.1 / ‖n.2 - m.2‖).sum + nuclearRepulsion rest

/-- `N` electrons, `up` of them with spin up, among fixed nuclei. -/
noncomputable def molecule (N up : ℕ) (nuclei : List (ℝ × Space)) : Particles N where
  mass _ := 1
  potential x := coulomb nuclei x + nuclearRepulsion nuclei
  Allowed := Pauli up

/-- The same particles, with a further condition on their wave function. -/
def Particles.restrict {N : ℕ} (S : Particles N) (P : ((Fin N → Space) → ℝ) → Prop) : Particles N :=
  { S with Allowed := fun ψ => S.Allowed ψ ∧ P ψ }

/-- The same particles, with `V` added to their potential energy. -/
def Particles.perturb {N : ℕ} (S : Particles N) (V : (Fin N → Space) → ℝ) : Particles N :=
  { S with potential := fun x => S.potential x + V x }

/-- The energy levels, by the min-max principle. They are counted from 0, with multiplicity. -/
noncomputable def Particles.level {N : ℕ} (S : Particles N) (k : ℕ) : ℝ :=
  sInf {E | ∃ ψ : Fin (k + 1) → (Fin N → Space) → ℝ, ∀ c : Fin (k + 1) → ℝ, ∑ a, c a ^ 2 = 1 →
    S.IsState (∑ a, c a • ψ a) ∧ S.energy (∑ a, c a • ψ a) ≤ E}

noncomputable def mean {N : ℕ} (f ψ : (Fin N → Space) → ℝ) : ℝ :=
  ∫ x, f x * ψ x ^ 2

/-- The value of `A` in the ground state, or its least value if there are several: the lower limit of
`A ψ` as the energy of `ψ` tends to the lowest. -/
noncomputable def Particles.groundValue {N : ℕ} (S : Particles N) (A : ((Fin N → Space) → ℝ) → ℝ) : ℝ :=
  sSup {a | ∃ ε > 0, ∀ ψ, S.IsState ψ → S.energy ψ ≤ S.groundEnergy + ε → a ≤ A ψ}

/-- Moving point charges, among any fixed nuclei. Particles with the same label are identical and have
the same spin projection. They are bosons if that label is in `bosons`, and otherwise fermions. -/
noncomputable def moving (N : ℕ) (mass charge : Fin N → ℝ) (label : Fin N → ℕ) (bosons : List ℕ)
    (fixed : List (ℝ × Space)) : Particles N where
  mass := mass
  potential x := (∑ i, ((∑ j ∈ Finset.Iio i, charge i * charge j / ‖x i - x j‖) +
    (fixed.map fun n => charge i * n.1 / ‖x i - n.2‖).sum)) + nuclearRepulsion fixed
  Allowed ψ := ∀ i j, i ≠ j → label i = label j →
    ∀ x, ψ (x ∘ Equiv.swap i j) = if label i ∈ bosons then ψ x else -ψ x

noncomputable def nuclei : List (ℝ × Space) :=
  [(5, !₂[0.013, 0.005, -1.743]), (7, !₂[0.009, 0.017, 1.194]), (1, !₂[-0.008, -2.036, -2.667]),
   (1, !₂[-0.01, 2.006, -2.747]), (1, !₂[1.305, -1.243, 1.932]), (1, !₂[-1.726, -0.625, 1.832]),
   (1, !₂[0.311, 1.756, 2.01])]

noncomputable def particles : Particles 16 :=
  moving 16
    (mass := ![1, 1, 1, 1, 1, 1, 1, 1, 1, 1, 1, 1, 1, 1, 1, 1])
    (charge := ![-1, -1, -1, -1, -1, -1, -1, -1, -1, -1, -1, -1, -1, -1, -1, -1])
    (label := ![0, 0, 0, 0, 0, 0, 0, 0, 0, 0, 0, 0, 0, 0, 0, 0])
    (bosons := [0]) (fixed := nuclei)

noncomputable def quantity : ℝ :=
  particles.groundEnergy

def Claim (bound : ℝ) : Prop :=
  bound ≤ quantity
```

## Numerical facts

These assertions were checked in ball arithmetic. The proof assumes them, as the proposition `Facts` about exact real numbers, with their definitions in the namespace `Numerics`. A body of `...` stands for an array in the certificate.

```python
bits = 64
def KL() -> Nat: ...
def KS() -> Nat: ...
def ng() -> Nat: ...
def nr() -> Nat: ...
def en() -> Real: ...
def mt(k: Nat) -> Real: ...
def mc(k: Nat) -> Real: ...
def mb(k: Nat, n: Nat) -> Real: ...
def mq(k: Nat, A: Nat, n: Nat) -> Real: ...
def rad(A: Nat) -> Real: ...
def pa(n: Nat) -> Real: ...
def pc(A: Nat, n: Nat) -> Real: ...
def bn(f: Nat, A: Nat, j: Nat) -> Real: ...
def ut(k: Nat) -> Real: ...
def uc(k: Nat) -> Real: ...
def ga(a: Nat) -> Real: ...
def gp(a: Nat, k: Nat) -> Real: ...
def gc(i: Nat, a: Nat) -> Real: ...
@table(7)
def ZZ(A: Nat) -> Real:
    return 5 if A == 0 else 7 if A == 1 else 1
@table(7)
def R0(A: Nat) -> Real:
    return 0.013 if A == 0 else 0.009 if A == 1 else -0.008 if A == 2 else -0.01 if A == 3 else 1.305 if A == 4 else -1.726 if A == 5 else 0.311
@table(7)
def R1(A: Nat) -> Real:
    return 0.005 if A == 0 else 0.017 if A == 1 else -2.036 if A == 2 else 2.006 if A == 3 else -1.243 if A == 4 else -0.625 if A == 5 else 1.756
@table(7)
def R2(A: Nat) -> Real:
    return -1.743 if A == 0 else 1.194 if A == 1 else -2.667 if A == 2 else -2.747 if A == 3 else 1.932 if A == 4 else 1.832 if A == 5 else 2.01
def n2(x: Real, y: Real, z: Real) -> Real:
    return x*x+y*y+z*z
def dd(A: Nat, B: Nat) -> Real:
    return n2(R0(A)-R0(B),R1(A)-R1(B),R2(A)-R2(B))
def vol(p: Real) -> Real:
    return sqrt(pi/p)**3
def ov(a: Real, b: Real, s: Real) -> Real:
    return vol(a+b)*exp(-(a*b/(a+b))*s)
NR = sum(sum(ZZ(A)*ZZ(A+B+1)/sqrt(dd(A,A+B+1)) for B in range(6-A)) for A in range(7))
assert all(0<mt(k) and 0<mc(k) and all(0<mb(k,n) for n in range(6)) for k in range(KL()+KS()))
assert all(0<ut(k) and 0<uc(k) for k in range(80))
assert all(0<pa(k) for k in range(80))
assert all(A==B or rad(A)+rad(B)<=sqrt(dd(A,B)) for A in range(7) for B in range(7))
assert 0<ng() and all(0<ga(a) and all(0<gc(i,a) for i in range(16)) for a in range(ng()))
# Gaussian sums against the Coulomb kernel
def cap(r: Real) -> Real:
    return 1/max(r,0.000001)
def wl(r: Real) -> Real:
    return sum(mc(k)*exp(-mt(k)*r**2) for k in range(KL()+KS()))
def wu(r: Real) -> Real:
    return sum(uc(k)*exp(-ut(k)*r**2) for k in range(80))
def wa(r: Real) -> Real:
    return sum(uc(k)*exp(-ut(k)*r**2) for k in range(70))
def gr(j: Nat) -> Real:
    return 0 if j==0 else exp(real(j)/50000-16)
assert all(wl(gr(j))<=cap(gr(j+1))+0.00001 and wa(gr(j))<=cap(gr(j+1))+0.00001 and cap(gr(j))<=1.00006*wu(gr(j+1))+0.00001 for j in range(nr()))
assert wl(gr(nr()))<=0.00001 and wa(gr(nr()))<=0.00001 and cap(gr(nr()))<=0.00001
# Radial enclosures
@table(22,6)
def ue(k: Nat, n: Nat) -> Real:
    return 2*mt(k)*mb(k,n)/(2*mt(k)+mb(k,n))
@table(22,7,6)
def uq(k: Nat, A: Nat, n: Nat) -> Real:
    return mq(k,A,n)*vol(2*mt(k)+mb(k,n))/vol(2*mt(k)+2*mt(k))
def hub(u: Real) -> Real:
    return max(0,min(1,u))*u-max(0,min(1,u))**2/2
# t=0: l<=r<=h. Otherwise: l<=r.
def gl(c: Real, a: Real, t: Nat, l: Real, h: Real) -> Real:
    return c*exp(-a*l**2) if c<0 else c*exp(-a*h**2) if t==0 else 0
def pl(A: Nat, t: Nat, l: Real, h: Real) -> Real:
    return 0.00001+sum(gl(pc(A,n),pa(n),t,l,h) for n in range(80))
def ph(A: Nat, t: Nat, l: Real, h: Real) -> Real:
    return 0.00001-sum(gl(-pc(A,n),pa(n),t,l,h) for n in range(80))
def lterm(c: Real, a: Real, t: Nat, l: Real, h: Real) -> Real:
    m = min(c*(3*a-2*a**2*l**2),c*(3*a-2*a**2*h**2))
    return gl(m,a,t,l,h) if t==0 else -(abs(c)*(4*a*exp(-(a/2)*l**2)))
def vl(A: Nat, t: Nat, l: Real, h: Real) -> Real:
    return sum(mc(k)*sum(gl(uq(k,A,n),ue(k,n),t,l,h) for n in range(6)) for k in range(KL()))+(sum(mc(KL()+k)*hub(sum(gl(uq(KL()+k,A,n),ue(KL()+k,n),t,l,h) for n in range(6))) for k in range(KS())) if t==0 and h<rad(A) else 0)-ZZ(A)*cap(l)
def ka(A: Nat) -> Real: ...
def sg(A: Nat, r: Real) -> Real:
    return ZZ(A)*max(0,cap(r)-2)
def cmp(A: Nat, j: Nat, p: Real, q: Real, v: Real, L: Real, s: Real, u: Real) -> Nat:
    return 0 if 0<p and bn(0,A,j)<=p and bn(1,A,j)<=-q and bn(2,A,j)<=v+u and bn(4,A,j)<=s and bn(5,A,j)<=-u and (bn(3,A,j)-v)*p<=0.999934*L-abs(ka(A))*u and (bn(3,A,j)-v)*q<=0.999934*L-abs(ka(A))*u else 1
def tst(A: Nat, j: Nat, t: Nat, l: Real, h: Real) -> Nat:
    return cmp(A,j,pl(A,t,l,h),ph(A,t,l,h),vl(A,t,l,h),sum(lterm(pc(A,n),pa(n),t,l,h) for n in range(80)),sg(A,h) if t==0 else 0,sg(A,l))
def bis(d: Nat, A: Nat, j: Nat, l: Real, h: Real) -> Nat:
    return 1 if d==0 else 0 if tst(A,j,0,l,h)==0 else bis(d-1,A,j,(l+h)/2,h) if bis(d-1,A,j,l,(l+h)/2)==0 else 1
assert all(tst(A,65536,1,16,16)==0 for A in range(7))
assert all(bis(40,A,j,real(j)/4096,(real(j)+1)/4096)==0 for j in range(65536) for A in range(7))
@table(12,6,7,65537)
def rm(d: Nat, f: Nat, A: Nat, j: Nat) -> Real:
    return bn(f,A,j) if d==0 else min(rm(d-1,f,A,j),rm(d-1,f,A,min(65536,j+2**(d-1))))
def hint(d: Nat, j: Nat, r: Real) -> Nat:
    return j if d==0 else hint(d-1,j+2**(d-1) if real(j+2**(d-1))<r else j,r)
def cell(d: Nat, x: Real, y: Real, z: Real, h: Real) -> Nat:
    @table(7)
    def r(A: Nat) -> Real:
        return sqrt(n2(x-R0(A),y-R1(A),z-R2(A)))
    w = 1.7321*h
    @table(7)
    def j(A: Nat) -> Nat:
        return min(65536,hint(17,0,4096*(r(A)-w)))
    v = sum(rm(d,2,A,j(A)) for A in range(7))
    p = sum(rm(d,1,A,j(A)) for A in range(7))
    def k(A: Nat) -> Real:
        return abs(ka(A))+(p-rm(d,1,A,j(A)))
    def e(A: Nat) -> Real:
        return rm(d,3,A,j(A))+(v-rm(d,2,A,j(A)))-en()
    return 0 if all((j(A)==0 or real(j(A))<=4096*(r(A)-w)) and (j(A)==65536 or 4096*(r(A)+w)<=real(j(A)+2**d)) for A in range(7)) and 0<=sum(min(e(A)*rm(d,0,A,j(A)),e(A)*(-rm(d,1,A,j(A))))+min(k(A)*rm(d,4,A,j(A)),k(A)*(-rm(d,5,A,j(A)))) for A in range(7)) else 1
def tree(d: Nat, x: Real, y: Real, z: Real, h: Real) -> Nat:
    return 1 if d==0 else 0 if cell(d+2,x+h/2,y+h/2,z+h/2,h/2)==0 else sum(tree(d-1,x+a*(h/2),y+b*(h/2),z+c*(h/2),h/2) for a in range(2) for b in range(2) for c in range(2))
assert all(tree(9,-20+a*0.25,-20+b*0.25,-20+c*0.25,0.25)==0 for a in range(160) for b in range(160) for c in range(160))
assert all(0<=bn(3,A,65536)+(sum(bn(2,B,65536) for B in range(7))-bn(2,A,65536))-en() for A in range(7))
def se(k: Nat, A: Nat, B: Nat) -> Real:
    return sum(mq(k,A,n)*mq(k,B,m)*ov(mb(k,n),mb(k,m),dd(A,B)) for n in range(6) for m in range(6))/vol(2*mt(k)+2*mt(k))/2
CC = sum(mc(k)*(8+sum(se(k,A,B) for A in range(7) for B in range(7))) for k in range(KL()))+sum(mc(KL()+k)*sum(se(KL()+k,A,A) for A in range(7)) for k in range(KS()))
# Trial state
def gd(a: Nat, b: Nat) -> Real:
    return n2(gp(a,0)-gp(b,0),gp(a,1)-gp(b,1),gp(a,2)-gp(b,2))
@table(ng(),ng(),3)
def cp(a: Nat, b: Nat, k: Nat) -> Real:
    return (ga(a)*gp(a,k)+ga(b)*gp(b,k))/(ga(a)+ga(b))
@table(16,ng(),ng())
def dm(i: Nat, a: Nat, b: Nat) -> Real:
    return gc(i,a)*gc(i,b)*exp(-(ga(a)*ga(b)/(ga(a)+ga(b)))*gd(a,b))
@table(16)
def nm(i: Nat) -> Real:
    return sum(dm(i,a,b)*vol(ga(a)+ga(b)) for a in range(ng()) for b in range(ng()))
assert all(0<nm(i) for i in range(16))
def kg(a: Real, b: Real, s: Real) -> Real:
    return a*b/(a+b)*(3-2*(a*b/(a+b))*s)*ov(a,b,s)
def ke(i: Nat) -> Real:
    return sum(gc(i,a)*gc(i,b)*kg(ga(a),ga(b),gd(a,b)) for a in range(ng()) for b in range(ng()))
def att(i: Nat, A: Nat) -> Real:
    return sum(dm(i,a,b)*sum(uc(k)*ov(ga(a)+ga(b),ut(k),n2(cp(a,b,0)-R0(A),cp(a,b,1)-R1(A),cp(a,b,2)-R2(A))) for k in range(70)) for a in range(ng()) for b in range(ng()))
def jg(p: Real, q: Real, s: Real) -> Real:
    return sum(uc(k)*vol(q+ut(k))*ov(p,q*ut(k)/(q+ut(k)),s) for k in range(80))
def j0(a: Nat, b: Nat, c: Nat, d: Nat) -> Real:
    return jg(ga(a)+ga(b),ga(c)+ga(d),n2(cp(a,b,0)-cp(c,d,0),cp(a,b,1)-cp(c,d,1),cp(a,b,2)-cp(c,d,2)))
@table(ng(),ng(),ng(),ng())
def j1(a: Nat, b: Nat, c: Nat, d: Nat) -> Real:
    return j0(a,b,c,d) if b<=a and d<=c else 0
@table(ng(),ng(),ng(),ng())
def jt(a: Nat, b: Nat, c: Nat, d: Nat) -> Real:
    return j1(max(a,b),min(a,b),max(c,d),min(c,d))
def rep(i: Nat, j: Nat) -> Real:
    return sum(dm(i,a,b)*sum(dm(j,c,d)*jt(a,b,c,d) for c in range(ng()) for d in range(ng())) for a in range(ng()) for b in range(ng()))
LB = 16*en()-CC+NR-0.0012
UB = 1.000068*sum(ke(i)/nm(i) for i in range(16))+(0.50003*sum(0 if i==j else rep(i,j)/(nm(i)*nm(j)) for i in range(16) for j in range(16))-sum(ZZ(A)*(att(i,A)/nm(i)) for i in range(16) for A in range(7))+(NR+0.004))
assert -173.9644<=show(LB)
assert show(UB)< -135.5091
```

The certificate's arrays, by value or by size: mt: 22; mc: 22; mb: 22 × 6; mq: 22 × 7 × 6; rad = [1.5, 1.437, 0.0, 0.0, 0.0, 0.0, 0.0]; pa: 80; pc: 7 × 80; en = -1.6692217437907653; KL = 8; ga: 49; gp: 49 × 3; gc: 16 × 49; ka: 7; bn: 6 × 7 × 65537; KS = 14; ng = 49; nr = 1380000; ut: 80; uc: 80.

The calls to `show` printed:

```text
[-173.9643102472881098230495 +/- 2.19e-15]
[-135.5091135994581670459747 +/- 1.51e-14]
```

## Proof

Comments that start with `-->` or `/->` are Lean's own output: what is new in the first goal and its hypotheses before the next tactic, apart from very long entries. In them, … is a subterm that hasn't changed since that goal or hypothesis was last shown.

```lean
-- Left out here: 14 repetitive declarations (X, ev, Sm, …, of).
noncomputable section
open Numerics Finset Filter Topology
def LD (v : X) (f g : X → ℝ) := ∀ x, HasDerivAt (fun t : ℝ => f (x+t•v)) (g x) 0
lemma ld {f} (h : Sm f) (v) : LD v f (fun x => fderiv ℝ f x v) := fun x => (h.differentiable (by simp) x).hasFDerivAt.hasLineDerivAt v
lemma cd {f} (h : Sm f) (v) : Continuous fun x => fderiv ℝ f x v := (h.continuous_fderiv (by simp)).clm_apply continuous_const
def kin (f : X → ℝ) (x : X) := ∑ i, ∑ k, fderiv ℝ f x (ev i k)^2
lemma kin0 (f x) : 0 ≤ kin f x := by unfold kin; /-> ⊢ 0 ≤ ∑ i, ∑ k, (fderiv ℝ f x) (ev i k) ^ 2 -/ positivity
lemma ns (y : Space) : ‖y‖^2=∑ k, y k^2 := by simp [EuclideanSpace.norm_sq_eq]
lemma dsq (y c : Space) (k) : HasDerivAt (fun t : ℝ => ‖y+t•EuclideanSpace.single k 1-c‖^2) (2*(y k-c k)) 0 := by
  have := ((((hasDerivAt_id (0:ℝ)).smul_const (EuclideanSpace.single k (1:ℝ))).const_add y).sub_const c).norm_sq
  exact this.congr_deriv (by simp [EuclideanSpace.inner_single_right])
def Ti (f : X → ℝ) (i) := ∑ k, ∫ x, fderiv ℝ f x (ev i k)^2
section
variable {f : X → ℝ} (s : Sm f) (c : HasCompactSupport f)
include s c
lemma iw {w : X → ℝ} (h : Continuous w) : Integrable fun x => w x*f x^2 :=
  by simp only [sq]; /-> ⊢ Integrable (fun x => w x * (f x * f x)) volume -/ exact (h.mul (s.continuous.mul s.continuous)).integrable_of_hasCompactSupport c.mul_left.mul_left
lemma ik (v) : Integrable fun x => fderiv ℝ f x v^2 :=
  by simp only [sq]; /-> ⊢ Integrable (fun x => (fderiv ℝ f x) v * (fderiv ℝ f x) v) volume -/ exact ((cd s v).mul (cd s v)).integrable_of_hasCompactSupport (c.fderiv_apply ℝ v).mul_left
lemma hkin : HI (kin f) (∑ i, Ti f i) := HI.sum _ fun _ _ => HI.sum _ fun _ _ => hi (ik s c _)
lemma ric {v F G} (h : LD v F G) (a : Continuous F) (b : Continuous G) : ∫ x, (-G x-F x^2)*f x^2 ≤ ∫ x, fderiv ℝ f x v^2 := by
  have i : Integrable fun x => F x*(2*f x*fderiv ℝ f x v) :=
    (a.mul ((continuous_const.mul s.continuous).mul (cd s v))).integrable_of_hasCompactSupport c.mul_left.mul_right.mul_left
  have e := integral_bilinear_hasLineDerivAt_right_eq_neg_left_of_integrable (μ:=volume) (B:=ContinuousLinearMap.mul ℝ ℝ) (f:=F) (f':=G) (g:=fun x => f x^2) (g':=fun x => 2*f x*fderiv ℝ f x v) (v:=v) (iw s c b) i (iw s c a) (fun x _ => h x) (fun x _ => ((ld s v x).fun_pow 2).congr_deriv (by simp))
  --> e : ∫ (x : X), ((ContinuousLinearMap.mul ℝ ℝ) (F x)) (2 * f x * (fderiv ℝ f x) v) = -∫ (x : X), ((ContinuousLinearMap.mul ℝ ℝ) (G x)) (f x ^ 2)
  simp only [ContinuousLinearMap.mul_apply'] at e
  --> e : ∫ (x : X), F x * (2 * f x * (fderiv ℝ f x) v) = -∫ (x : X), G x * f x ^ 2
  have := (hi (iw s c (w:=fun x => -G x-F x^2) (by fun_prop))).le (((hi (ik s c v)).sub (hi i)).sub (hi (iw s c b))) fun x => by nlinarith [sq_nonneg (fderiv ℝ f x v-F x*f x)]
  --> this : ∫ (x : X), (-G x - F x ^ 2) * f x ^ 2 ≤ ((∫ (x : X), (fderiv ℝ f x) v ^ 2) - ∫ (x : X), F x * (2 * f x * (fderiv ℝ f x) v)) - ∫ (x : X), G x * f x ^ 2
  linarith
lemma ric3 (i) (F G : Fin 3 → X → ℝ) (h : ∀ k, LD (ev i k) (F k) (G k)) (a : ∀ k, Continuous (F k)) (b : ∀ k, Continuous (G k)) {w : X → ℝ} (d : Continuous w) (l : ∀ x, w x ≤ ∑ k, (-G k x-F k x^2)) : ∫ x, w x*f x^2 ≤ Ti f i := by
  refine le_trans ?_ (sum_le_sum fun k _ => ric s c (h k) (a k) (b k))
  --> ⊢ ∫ (x : X), w x * f x ^ 2 ≤ ∑ i, ∫ (x : X), (-G i x - F i x ^ 2) * f x ^ 2
  refine (hi (iw s c d)).le (HI.sum _ fun k _ => hi (iw s c (by fun_prop))) fun x => ?_
  --> x : X  ⊢ w x * f x ^ 2 ≤ ∑ i, (-G i x - F i x ^ 2) * f x ^ 2
  rw [← sum_mul]; /-> ⊢ w x * f x ^ 2 ≤ (∑ i, (-G i x - F i x ^ 2)) * f x ^ 2 -/ exact mul_le_mul_of_nonneg_right (l x) (sq_nonneg _)
lemma hardy0 (i) (R : X → Space) (r : Continuous R) (e : ∀ x k (t:ℝ), R (x+t•ev i k)=R x) (d : ℝ) (p : 0<d) : ∫ x, 1/(‖x i-R x‖^2+d)/4*f x^2 ≤ Ti f i := by
  apply ric3 s c i (fun k x => -(x i k-R x k)/(‖x i-R x‖^2+d)/2) (fun k x => (2*(x i k-R x k)^2-(‖x i-R x‖^2+d))/(‖x i-R x‖^2+d)^2/2)
  --> ⊢ ∀ (k : Fin 3), LD (ev i k) (fun x => -((x i).ofLp k - (R x).ofLp k) / (‖x i - R x‖ ^ 2 + d) / 2) fun x => (2 * ((x i).ofLp k - (R x).ofLp k) ^ 2 - (‖x i - R x‖ ^ 2 + d)) / (‖x i - R x‖ ^ 2 + d) ^ 2 / 2
  · intro k x
    --> k : Fin 3;  x : X  ⊢ HasDerivAt (fun t => … (x + t • ev i k)) ((fun x => …) x) 0
    simp only [e]
    --> ⊢ HasDerivAt (fun t => -(((x + t • ev i k) i).ofLp k - (R x).ofLp k) / (‖(x + t • ev i k) i - R x‖ ^ 2 + d) / 2) (… / 2) 0
    have := (((((hasDerivAt_id (0:ℝ)).const_add (x i k)).sub_const (R x k)).fun_neg).fun_div ((dsq (x i) (R x) k).add_const d) (by positivity)).div_const 2
    --> this : HasDerivAt (fun x_1 => -((x i).ofLp k + id x_1 - (R x).ofLp k) / (‖x i + x_1 • EuclideanSpace.single k 1 - R x‖ ^ 2 + d) / 2) ((-1 * (‖x i + 0 • EuclideanSpace.single k 1 - R x‖ ^ 2 + d) - -((x i).ofLp k + id 0 - (R x).ofLp k) * (2 * ((x i).ofLp k - (R x).ofLp k))) / (‖x i + 0 • EuclideanSpace.single k 1 - R x‖ ^ 2 + d) ^ 2 / 2) 0
    refine (this.congr_deriv ?_).congr_of_eventuallyEq (.of_forall fun t => by simp [ev])
    --> ⊢ (-1 * (‖x i + 0 • EuclideanSpace.single k 1 - R x‖ ^ 2 + d) - -((x i).ofLp k + id 0 - (R x).ofLp k) * (2 * ((x i).ofLp k - (R x).ofLp k))) / (‖x i + 0 • EuclideanSpace.single k 1 - R x‖ ^ 2 + d) ^ 2 / 2 = … / 2
    simp; /-> ⊢ (-d + -‖x i - R x‖ ^ 2 - ((R x).ofLp k - (x i).ofLp k) * (2 * ((x i).ofLp k - (R x).ofLp k))) / (‖x i - R x‖ ^ 2 + d) ^ 2 = … -/ ring
  --> ⊢ ∀ (k : Fin 3), Continuous fun x => -((x i).ofLp k - (R x).ofLp k) / (‖x i - R x‖ ^ 2 + d) / 2
  iterate 3 (intros; fun_prop (disch := intros; positivity))
  --> ⊢ ∀ (x : X), 1 / (‖x i - R x‖ ^ 2 + d) / 4 ≤ ∑ k, (-((2 * ((x i).ofLp k - (R x).ofLp k) ^ 2 - (‖x i - R x‖ ^ 2 + d)) / (‖x i - R x‖ ^ 2 + d) ^ 2 / 2) - (-((x i).ofLp k - (R x).ofLp k) / (‖x i - R x‖ ^ 2 + d) / 2) ^ 2)
  intro x
  --> x : X
  have q : 0<‖x i-R x‖^2+d := by positivity
  have z : ∑ k, (x i k-R x k)^2 ≤ ‖x i-R x‖^2+d := by simp [ns,p.le]
  generalize ‖x i-R x‖^2+d=u at *
  --> u : ℝ;  q : 0 < u;  z : ∑ k, ((x i).ofLp k - (R x).ofLp k) ^ 2 ≤ u
  --> ⊢ 1 / u / 4 ≤ ∑ k, (-((… - u) / u ^ 2 / 2) - (-((x i).ofLp k - (R x).ofLp k) / u / 2) ^ 2)
  simp only [Fin.sum_univ_three] at *
  --> z : ((x i).ofLp 0 - (R x).ofLp 0) ^ 2 + ((x i).ofLp 1 - (R x).ofLp 1) ^ 2 + ((x i).ofLp 2 - (R x).ofLp 2) ^ 2 ≤ u
  --> ⊢ 1 / u / 4 ≤ -((2 * ((x i).ofLp 0 - (R x).ofLp 0) ^ 2 - u) / u ^ 2 / 2) - (-((x i).ofLp 0 - (R x).ofLp 0) / u / 2) ^ 2 + (-((2 * ((x i).ofLp 1 - (R x).ofLp 1) ^ 2 - u) / u ^ 2 / 2) - (-((x i).ofLp 1 - (R x).ofLp 1) / u / 2) ^ 2) + (-((2 * ((x i).ofLp 2 - (R x).ofLp 2) ^ 2 - u) / u ^ 2 / 2) - (-((x i).ofLp 2 - (R x).ofLp 2) / u / 2) ^ 2)
  field_simp; /-> ⊢ u * 2 ^ 2 ≤ 4 * (-(2 * …) - ((x i).ofLp 0 - (R x).ofLp 0) ^ 2 + (-(2 * …) - ((x i).ofLp 1 - (R x).ofLp 1) ^ 2) + (-(2 * …) - ((x i).ofLp 2 - (R x).ofLp 2) ^ 2)) -/ nlinarith
lemma hardy (i) (R : X → Space) (r : Continuous R) (e : ∀ x k (t:ℝ), R (x+t•ev i k)=R x) (n : ∀ᵐ x : X, x i≠R x) : ∃ v, HI (fun x => 1/‖x i-R x‖^2/4*f x^2) v ∧ v ≤ Ti f i := by
  have cf := s.continuous
  --> cf : Continuous f
  let g (n : ℕ) (x : X) := 1/(‖x i-R x‖^2+1/(n+1))/4*f x^2
  have ig (n) : Integrable (g n) := iw s c (by fun_prop (disch := intros; /-> n : ℕ;  x✝ : X  ⊢ ‖x✝ i - R x✝‖ ^ 2 + 1 / (↑n + 1) ≠ 0 -/ positivity))
  have l : ∫⁻ x, ENNReal.ofReal (1/‖x i-R x‖^2/4*f x^2) ≤ .ofReal (Ti f i) := by
    refine le_trans (lintegral_mono_ae ?_) ((lintegral_liminf_le' (u:=atTop) fun n => (ig n).aemeasurable.ennreal_ofReal).trans ?_)
    --> ⊢ ∀ᵐ (a : X), ENNReal.ofReal (1 / ‖a i - R a‖ ^ 2 / 4 * f a ^ 2) ≤ liminf (fun i => ENNReal.ofReal (g i a)) atTop
    · filter_upwards [n] with x h
      --> x : X;  h : x i ≠ R x
      --> ⊢ ENNReal.ofReal (1 / ‖x i - R x‖ ^ 2 / 4 * f x ^ 2) ≤ liminf (fun i => ENNReal.ofReal (g i x)) atTop
      refine (Tendsto.liminf_eq (ENNReal.tendsto_ofReal ?_)).ge
      --> ⊢ Tendsto (fun i => g i x) atTop (𝓝 (1 / ‖x i - R x‖ ^ 2 / 4 * f x ^ 2))
      refine ((tendsto_const_nhds.div ?_ (by simpa [sub_eq_zero] using h)).div_const 4).mul_const _
      --> ⊢ Tendsto (fun i_1 => ‖x i - R x‖ ^ 2 + 1 / (↑i_1 + 1)) atTop (𝓝 (‖x i - R x‖ ^ 2))
      simpa using tendsto_one_div_add_atTop_nhds_zero_nat.const_add (‖x i-R x‖^2)
    --> ⊢ liminf (fun i => ∫⁻ (a : X), ENNReal.ofReal (g i a)) atTop ≤ ENNReal.ofReal (Ti f i)
    · refine liminf_le_of_frequently_le' (.of_forall fun n => ?_)
      --> n : ℕ  ⊢ ∫⁻ (a : X), ENNReal.ofReal (g n a) ≤ ENNReal.ofReal (Ti f i)
      rw [← ofReal_integral_eq_lintegral_ofReal (ig n) (.of_forall fun x => by dsimp [g]; /-> x : X  ⊢ 0 ≤ 1 / (‖x i - R x‖ ^ 2 + 1 / (↑n + 1)) / 4 * f x ^ 2 -/ positivity)]
      --> ⊢ ENNReal.ofReal (∫ (x : X), g n x) ≤ ENNReal.ofReal (Ti f i)
      exact ENNReal.ofReal_le_ofReal (hardy0 s c i R r e _ (by positivity))
  have p : 0 ≤ᵐ[volume] fun x : X => 1/‖x i-R x‖^2/4*f x^2 := .of_forall fun x => by dsimp; /-> x : X  ⊢ 0 ≤ 1 / ‖x i - R x‖ ^ 2 / 4 * f x ^ 2 -/ positivity
  have I : Integrable fun x : X => 1/‖x i-R x‖^2/4*f x^2 := ⟨Measurable.aestronglyMeasurable (by fun_prop),(hasFiniteIntegral_iff_ofReal p).2 (l.trans_lt ENNReal.ofReal_lt_top)⟩
  refine ⟨_,hi I,?_⟩
  --> ⊢ ∫ (x : X), 1 / ‖x i - R x‖ ^ 2 / 4 * f x ^ 2 ≤ Ti f i
  rwa [← ofReal_integral_eq_lintegral_ofReal I p,ENNReal.ofReal_le_ofReal_iff (by unfold Ti; positivity)] at l
lemma err (i) (R : X → Space) (r : Continuous R) (e : ∀ x k (t:ℝ), R (x+t•ev i k)=R x) (n : ∀ᵐ x : X, x i≠R x) : ∃ v, HI (fun x => (1/‖x i-R x‖-cap ‖x i-R x‖)*f x^2) v ∧ 0 ≤ v ∧ v ≤ 0.000001*Ti f i := by
  obtain ⟨v,h,l⟩ := hardy s c i R r e n
  --> v : ℝ;  h : HI (fun x => 1 / ‖x i - R x‖ ^ 2 / 4 * f x ^ 2) v;  l : v ≤ Ti f i
  have cf := s.continuous
  --> cf : Continuous f
  have k (r : ℝ) (p : 0<r) : 0 ≤ 1/r-cap r ∧ 1/r-cap r ≤ 0.000001*(1/r^2/4) := by
    refine ⟨sub_nonneg.2 (one_div_le_one_div_of_le p (le_max_left _ _)),?_⟩
    --> ⊢ 1 / r - cap r ≤ 1e-6 * (1 / r ^ 2 / 4)
    unfold cap
    --> ⊢ 1 / r - 1 / max r 1e-6 ≤ 1e-6 * (1 / r ^ 2 / 4)
    rcases max_choice r 0.000001 with h|h <;> rw [h]
    --> h : max r 1e-6 = r  ⊢ 1 / r - 1 / r ≤ 1e-6 * (1 / r ^ 2 / 4)
    · rw [sub_self]; /-> ⊢ 0 ≤ 1e-6 * (1 / r ^ 2 / 4) -/ positivity
    --> h : max r 1e-6 = 1e-6  ⊢ 1 / r - 1 / 1e-6 ≤ 1e-6 * (1 / r ^ 2 / 4)
    · rw [← one_div_pow]; /-> ⊢ 1 / r - 1 / 1e-6 ≤ 1e-6 * ((1 / r) ^ 2 / 4) -/ nlinarith [sq_nonneg (1/r-2000000)]
  have b : ∀ᵐ x : X, 0 ≤ (1/‖x i-R x‖-cap ‖x i-R x‖)*f x^2 ∧ (1/‖x i-R x‖-cap ‖x i-R x‖)*f x^2 ≤ 0.000001*(1/‖x i-R x‖^2/4*f x^2) := n.mono fun x h => by
    --> x : X;  h : x i ≠ R x
    --> ⊢ 0 ≤ … ∧ (1 / ‖x i - R x‖ - cap ‖x i - R x‖) * f x ^ 2 ≤ 1e-6 * (1 / ‖x i - R x‖ ^ 2 / 4 * f x ^ 2)
    have := k _ (norm_pos_iff.2 (sub_ne_zero.2 h))
    --> this : 0 ≤ 1 / ‖x i - R x‖ - cap ‖x i - R x‖ ∧ 1 / ‖x i - R x‖ - cap ‖x i - R x‖ ≤ 1e-6 * (1 / ‖x i - R x‖ ^ 2 / 4)
    rw [← mul_assoc]
    --> ⊢ … ∧ … ≤ 1e-6 * (1 / ‖x i - R x‖ ^ 2 / 4) * f x ^ 2
    exact ⟨mul_nonneg this.1 (sq_nonneg _),mul_le_mul_of_nonneg_right this.2 (sq_nonneg _)⟩
  have I : Integrable fun x : X => (1/‖x i-R x‖-cap ‖x i-R x‖)*f x^2 := (h.mul 0.000001).1.mono' (Measurable.aestronglyMeasurable (by unfold cap; fun_prop)) (b.mono fun x h => by rw [Real.norm_of_nonneg h.1]; /-> x : X;  h : 0 ≤ (1 / ‖x i - R x‖ - cap ‖x i - R x‖) * f x ^ 2 ∧ (1 / ‖x i - R x‖ - cap ‖x i - R x‖) * f x ^ 2 ≤ 1e-6 * (1 / ‖x i - R x‖ ^ 2 / 4 * f x ^ 2)  ⊢ (1 / ‖x i - R x‖ - cap ‖x i - R x‖) * f x ^ 2 ≤ 1e-6 * (1 / ‖x i - R x‖ ^ 2 / 4 * f x ^ 2) -/ exact h.2)
  exact ⟨_,hi I,integral_nonneg_of_ae (b.mono fun _ h => h.1),((hi I).ae (h.mul 0.000001) (b.mono fun _ h => h.2)).trans (by linarith)⟩
end
lemma ae1 (i) (R : Space) : ∀ᵐ x : X, x i≠R := Measure.ae_eval_ne (fun _ : Fin 16 => (volume : Measure Space)) i R
lemma ae2 {i j} (h : i≠j) : ∀ᵐ x : X, x i≠x j := by
  have := Measure.addHaar_submodule (volume : Measure X) (LinearMap.ker ((LinearMap.proj i : X →ₗ[ℝ] Space)-LinearMap.proj j)) (fun e => by
    --> e : (LinearMap.proj i - LinearMap.proj j).ker = ⊤  ⊢ False
    have := Submodule.eq_top_iff'.1 e (ev i 0)
    --> this : ev i 0 ∈ (LinearMap.proj i - LinearMap.proj j).ker
    simp [ev,h.symm] at this)
  --> this : volume ↑(LinearMap.proj i - LinearMap.proj j).ker = 0
  filter_upwards [compl_mem_ae_iff.2 this] with x h
  --> x : X;  h : x ∈ (↑(LinearMap.proj i - LinearMap.proj j).ker)ᶜ
  simpa [sub_eq_zero] using h
def RR (A : ℕ) : Space := !₂[R0 A,R1 A,R2 A]
lemma nn (a b : Space) : ‖a-b‖^2=n2 (a 0-b 0) (a 1-b 1) (a 2-b 2) := by rw [ns]; simp [n2,Fin.sum_univ_three,sq]
lemma dde (A B) : dd A B=‖RR A-RR B‖^2 := by rw [nn]; /-> ⊢ dd A B = n2 ((RR A).ofLp 0 - (RR B).ofLp 0) ((RR A).ofLp 1 - (RR B).ofLp 1) ((RR A).ofLp 2 - (RR B).ofLp 2) -/ rfl
lemma nuc : nuclei=[0,1,2,3,4,5,6].map fun A => (ZZ A,RR A) := by simp [nuclei,ZZ,RR,R0,R1,R2]
lemma Z0 (A) : 0 ≤ ZZ A := Nat.cast_nonneg _
def pot (u v : ℝ → ℝ) (x : X) := ∑ i, (∑ j ∈ Iio i, u ‖x i-x j‖-∑ A ∈ range 7, ZZ A*v ‖x i-RR A‖)+NR
lemma pote (x) : particles.potential x=pot (1/·) (1/·) x := by
  have a : nuclearRepulsion nuclei=NR := by simp [nuc,nuclearRepulsion,NR,dde,sum_range_succ,add_assoc]
  have b : (![-1,-1,-1,-1,-1,-1,-1,-1,-1,-1,-1,-1,-1,-1,-1,-1] : Fin 16 → ℝ)=fun _ => -1 := by ext i; /-> i : Fin (Nat.succ 15)  ⊢ ![-1, -1, -1, -1, -1, -1, -1, -1, -1, -1, -1, -1, -1, -1, -1, -1] i = -1 -/ fin_cases i <;> rfl
  --> b : ![-1, -1, -1, -1, -1, -1, -1, -1, -1, -1, -1, -1, -1, -1, -1, -1] = fun x => -1
  simp only [particles,moving,a,b,pot]
  --> ⊢ ∑ x_1, (∑ x_2 < x_1, -1 * -1 / ‖x x_1 - x x_2‖ + (List.map (fun n => -1 * n.1 / ‖x x_1 - n.2‖) nuclei).sum) + NR = ∑ x_1, (∑ x_2 < x_1, 1 / ‖x x_1 - x x_2‖ - ∑ x_2 ∈ range 7, ZZ x_2 * (1 / ‖x x_1 - RR x_2‖)) + NR
  congr 1; refine sum_congr rfl fun i _ => ?_
  --> i : Fin 16;  x✝ : i ∈ univ
  --> ⊢ ∑ x_1 < i, -1 * -1 / ‖x i - x x_1‖ + (List.map (fun n => -1 * n.1 / ‖x i - n.2‖) nuclei).sum = ∑ x_1 < i, 1 / ‖x i - x x_1‖ - ∑ x_1 ∈ range 7, ZZ x_1 * (1 / ‖x i - RR x_1‖)
  simp [nuc,sum_range_succ]; /-> ⊢ ∑ x_1 < i, ‖x i - x x_1‖⁻¹ + (-ZZ 0 / ‖x i - RR 0‖ + (-ZZ 1 / ‖x i - RR 1‖ + (-ZZ 2 / ‖x i - RR 2‖ + (-ZZ 3 / ‖x i - RR 3‖ + (-ZZ 4 / ‖x i - RR 4‖ + (-ZZ 5 / ‖x i - RR 5‖ + -ZZ 6 / ‖x i - RR 6‖)))))) = ∑ x_1 < i, ‖x i - x x_1‖⁻¹ - (ZZ 0 * ‖x i - RR 0‖⁻¹ + ZZ 1 * ‖x i - RR 1‖⁻¹ + ZZ 2 * ‖x i - RR 2‖⁻¹ + ZZ 3 * ‖x i - RR 3‖⁻¹ + ZZ 4 * ‖x i - RR 4‖⁻¹ + ZZ 5 * ‖x i - RR 5‖⁻¹ + ZZ 6 * ‖x i - RR 6‖⁻¹) -/ ring
lemma kine (f x) : kinetic particles.mass f x=kin f x/2 := by
  have b (i) : particles.mass i=1 := by fin_cases i <;> rfl
  simp only [kinetic,b,kin,sum_div,mul_one,ev]
lemma ccap : Continuous cap := by unfold cap; fun_prop (disch := intros; positivity)
lemma cpot : Continuous (pot cap cap) := by have := ccap; unfold pot; /-> this : Continuous cap  ⊢ Continuous fun x => ∑ i, (∑ j < i, cap ‖x i - x j‖ - ∑ A ∈ range 7, ZZ A * cap ‖x i - RR A‖) + NR -/ fun_prop
lemma reg {f} (s : Sm f) (c : HasCompactSupport f) : |particles.energy f-((∑ i, Ti f i)/2+∫ x, pot cap cap x*f x^2)| ≤ 0.000033*∑ i, Ti f i := by
  have a (i j : Fin 16) (h : j ∈ Iio i) := err s c i (fun x => x j) (by fun_prop) (by simp [ev,(mem_Iio.1 h).ne]) (ae2 (mem_Iio.1 h).ne')
  --> a : ∀ (i j : Fin 16), j ∈ Iio i → ∃ v, HI (fun x => (1 / ‖x i - x j‖ - cap ‖x i - x j‖) * f x ^ 2) v ∧ 0 ≤ v ∧ v ≤ 1e-6 * Ti f i
  have b (i A) := err s c i (fun _ => RR A) (by fun_prop) (by simp) (ae1 _ _)
  --> b : ∀ (i : Fin 16) (A : ℕ), ∃ v, HI (fun x => (1 / ‖x i - RR A‖ - cap ‖x i - RR A‖) * f x ^ 2) v ∧ 0 ≤ v ∧ v ≤ 1e-6 * Ti f i
  choose! u u1 u2 u3 using a
  --> u : Fin 16 → Fin 16 → ℝ
  --> u1 : ∀ (i j : Fin 16), j ∈ Iio i → HI (fun x => (1 / ‖x i - x j‖ - cap ‖x i - x j‖) * f x ^ 2) (u i j)
  --> u2 : ∀ (i j : Fin 16), j ∈ Iio i → 0 ≤ u i j
  --> u3 : ∀ (i j : Fin 16), j ∈ Iio i → u i j ≤ 1e-6 * Ti f i
  choose v v1 v2 v3 using b
  --> v : Fin 16 → ℕ → ℝ
  --> v1 : ∀ (i : Fin 16) (A : ℕ), HI (fun x => (1 / ‖x i - RR A‖ - cap ‖x i - RR A‖) * f x ^ 2) (v i A)
  --> v2 : ∀ (i : Fin 16) (A : ℕ), 0 ≤ v i A;  v3 : ∀ (i : Fin 16) (A : ℕ), v i A ≤ 1e-6 * Ti f i
  have H := (((hkin s c).div 2).add (hi (iw s c cpot))).add (HI.sum univ fun i _ => (HI.sum _ (u1 i)).sub (HI.sum (range 7) fun A _ => (v1 i A).mul (ZZ A)))
  --> H : HI (fun x => kin f x / 2 + pot cap cap x * f x ^ 2 + ∑ i, (∑ i_1 < i, (1 / ‖x i - x i_1‖ - cap ‖x i - x i_1‖) * f x ^ 2 - ∑ i_1 ∈ range 7, ZZ i_1 * ((1 / ‖x i - RR i_1‖ - cap ‖x i - RR i_1‖) * f x ^ 2))) (((∑ i, Ti f i) / 2 + ∫ (x : X), pot cap cap x * f x ^ 2) + ∑ i, (∑ i_1 < i, u i i_1 - ∑ i_1 ∈ range 7, ZZ i_1 * v i i_1))
  rw [Particles.energy,(H.cg (g:=fun x => kinetic particles.mass f x+particles.potential x*f x^2) (fun x => by simp only [kine,pote,pot,← mul_assoc,← sum_mul,mul_sub,sum_sub_distrib]; ring) rfl).2,add_sub_cancel_left,mul_sum]
  --> ⊢ |∑ i, (∑ i_1 < i, u i i_1 - ∑ i_1 ∈ range 7, ZZ i_1 * v i i_1)| ≤ ∑ i, 33e-6 * Ti f i
  refine (abs_sum_le_sum_abs _ _).trans (sum_le_sum fun i _ => ?_)
  --> i : Fin 16;  x✝ : i ∈ univ
  --> ⊢ |∑ i_1 < i, u i i_1 - ∑ i_1 ∈ range 7, ZZ i_1 * v i i_1| ≤ 33e-6 * Ti f i
  have t : 0 ≤ Ti f i := by unfold Ti; /-> ⊢ 0 ≤ ∑ k, ∫ (x : X), (fderiv ℝ f x) (ev i k) ^ 2 -/ positivity
  have h1 := sum_nonneg (u2 i)
  --> h1 : 0 ≤ ∑ i_1 < i, u i i_1
  have h2 := (sum_le_sum (u3 i)).trans (sum_le_univ_sum_of_nonneg fun _ => by positivity)
  --> h2 : ∑ i_1 < i, u i i_1 ≤ ∑ x, 1e-6 * Ti f i
  have h3 := sum_nonneg (s:=range 7) fun A _ => mul_nonneg (Z0 A) (v2 i A)
  --> h3 : 0 ≤ ∑ i_1 ∈ range 7, ZZ i_1 * v i i_1
  have h4 := sum_le_sum (s:=range 7) fun A _ => mul_le_mul_of_nonneg_left (v3 i A) (Z0 A)
  --> h4 : ∑ i_1 ∈ range 7, ZZ i_1 * v i i_1 ≤ ∑ i_1 ∈ range 7, ZZ i_1 * (1e-6 * Ti f i)
  rw [← sum_mul,show ∑ A ∈ range 7, ZZ A=17 by norm_num [sum_range_succ,ZZ]] at h4
  --> h4 : ∑ i_1 ∈ range 7, ZZ i_1 * v i i_1 ≤ 17 * (1e-6 * Ti f i)
  simp at h2
  --> h2 : ∑ i_1 < i, u i i_1 ≤ 16 * (1e-6 * Ti f i)
  rw [abs_le]; /-> ⊢ -(33e-6 * Ti f i) ≤ … ∧ ∑ i_1 < i, u i i_1 - ∑ i_1 ∈ range 7, ZZ i_1 * v i i_1 ≤ 33e-6 * Ti f i -/ constructor <;> linarith
lemma tri (g : Fin 16 → Fin 16 → ℝ) (h : ∀ i j, g i j=g j i) : ∑ i, ∑ j, g i j=2*∑ i, ∑ j ∈ Iio i, g i j+∑ i, g i i := by
  have e (i j) : g i j=(if j < i then g i j else 0)+(if i<j then g j i else 0)+(if i=j then g i j else 0) := by have := h i j; grind
  rw [sum_congr rfl fun i _ => sum_congr rfl fun j _ => e i j]
  simp only [sum_add_distrib]
  rw [sum_comm (f:=fun i j => if i<j then g j i else 0)]
  simp only [sum_ite_eq,mem_univ,if_true]
  simp only [← sum_filter,filter_gt_eq_Iio]; ring
def G (a : ℝ) (R y : Space) := Real.exp (-a*‖y-R‖^2)
lemma Gs (a R y) : G a R y=G a y R := by simp only [G,norm_sub_rev]
lemma vp {a} (h : 0<a) : 0<vol a := by unfold vol; positivity
lemma g1 {a} (h : 0<a) (R) : HI (G a R) (vol a) := by
  refine .of ?_ (vp h)
  unfold G
  rw [integral_sub_right_eq_self (fun y : Space => Real.exp (-a*‖y‖^2)),GaussianFourier.integral_rexp_neg_mul_sq_norm h,vol,Real.sqrt_eq_rpow,← Real.rpow_natCast,← Real.rpow_mul (by positivity)]
  norm_num
def cen (a b : ℝ) (A B : Space) : Space := (a+b)⁻¹•(a•A+b•B)
lemma gg {a b} (h : 0<a) (k : 0<b) (A B y) : G a A y*G b B y=Real.exp (-(a*b/(a+b))*‖A-B‖^2)*G (a+b) (cen a b A B) y := by
  simp only [G,← Real.exp_add]; congr 1
  simp [nn,n2,cen]; field_simp; ring
lemma g2 {a b} (h : 0<a) (k : 0<b) (A B) : HI (fun y => G a A y*G b B y) (ov a b (‖A-B‖^2)) :=
  ((g1 (add_pos h k) _).mul _).cg (fun y => (gg h k A B y).symm) (mul_comm _ _)
def dG (a : ℝ) (R : Space) (k : Fin 3) (y : Space) := -2*a*(y k-R k)*G a R y
lemma gd1 (a R k y) : HasDerivAt (fun t : ℝ => G a R (y+t•EuclideanSpace.single k 1)) (dG a R k y) 0 :=
  ((dsq y R k).const_mul (-a)).exp.congr_deriv (by simp [dG,G]; ring)
lemma gd2 (a R k y) : HasDerivAt (fun t : ℝ => dG a R k (y+t•EuclideanSpace.single k 1)) ((4*a^2*(y k-R k)^2-2*a)*G a R y) 0 := by
  have := ((((hasDerivAt_id (0:ℝ)).const_add (y k)).sub_const (R k)).const_mul (-2*a)).fun_mul (gd1 a R k y)
  --> this : HasDerivAt (fun i => -2 * a * (y.ofLp k + id i - R.ofLp k) * G a R (y + i • EuclideanSpace.single k 1)) (-2 * a * 1 * G a R (y + 0 • EuclideanSpace.single k 1) + -2 * a * (y.ofLp k + id 0 - R.ofLp k) * dG a R k y) 0
  refine (this.congr_deriv ?_).congr_of_eventuallyEq (.of_forall fun t => by simp [dG])
  --> ⊢ -2 * a * 1 * G a R (y + 0 • EuclideanSpace.single k 1) + -2 * a * (y.ofLp k + id 0 - R.ofLp k) * dG a R k y = … * G a R y
  simp [dG]; /-> ⊢ -(2 * a * G a R y) + 2 * a * (y.ofLp k - R.ofLp k) * (2 * a * (y.ofLp k - R.ofLp k) * G a R y) = … -/ ring
lemma mom {a} (h : 0<a) : HI (fun y : Space => ‖y‖^2*G a 0 y) (3/(2*a)*vol a) := …  -- left out, as it's proved elsewhere
lemma mom1 {a} (h : 0<a) (k) : HI (fun y : Space => y k*G a 0 y) 0 := by
  constructor
  --> ⊢ Integrable (fun y => y.ofLp k * G a 0 y) volume
  · refine ((mom h).add (g1 h 0)).1.mono' (Continuous.aestronglyMeasurable (by unfold G; fun_prop)) (.of_forall fun y => ?_)
    --> y : Space  ⊢ ‖y.ofLp k * G a 0 y‖ ≤ ‖y‖ ^ 2 * G a 0 y + G a 0 y
    have p : 0<G a 0 y := Real.exp_pos _
    have : ‖y k‖ ≤ ‖y‖^2+1 := by nlinarith [PiLp.norm_apply_le y k,sq_nonneg (‖y‖-1)]
    rw [norm_mul,Real.norm_of_nonneg p.le]; /-> ⊢ ‖y.ofLp k‖ * G a 0 y ≤ ‖y‖ ^ 2 * G a 0 y + G a 0 y -/ nlinarith
  --> ⊢ ∫ (x : Space), (fun y => y.ofLp k * G a 0 y) x = 0
  · have := integral_neg_eq_self (fun y : Space => y k*G a 0 y) volume
    --> this : ∫ (x : Space), (-x).ofLp k * G a 0 (-x) = ∫ (x : Space), x.ofLp k * G a 0 x
    have e (y : Space) : (-y) k*G a 0 (-y)= -(y k*G a 0 y) := by simp [G]
    simp only [e,integral_neg] at this; /-> this : -∫ (a_1 : Space), a_1.ofLp k * G a 0 a_1 = ∫ (a_1 : Space), a_1.ofLp k * G a 0 a_1 -/ linarith
lemma gk {a b} (h : 0<a) (k : 0<b) (A B) : HI (fun y => ∑ k, dG a A k y*dG b B k y) (2*kg a b (‖A-B‖^2)) := by
  have p := add_pos h k
  --> p : 0 < a + b
  let P := cen a b A B
  have H := (((mom p).add (HI.sum univ fun k _ => (mom1 p k).mul (2*P k-A k-B k))).add ((g1 p 0).mul (∑ k, (P k-A k)*(P k-B k)))).mul (4*a*b*Real.exp (-(a*b/(a+b))*‖A-B‖^2))
  refine HI.cg ⟨H.1.comp_sub_right P,(integral_sub_right_eq_self _ P).trans H.2⟩ (fun y => ?_) ?_
  --> y : Space
  --> ⊢ 4 * a * b * Real.exp (-(a * b / (a + b)) * ‖A - B‖ ^ 2) * (‖y - P‖ ^ 2 * G (a + b) 0 (y - P) + ∑ i, (2 * P.ofLp i - A.ofLp i - B.ofLp i) * ((y - P).ofLp i * G (a + b) 0 (y - P)) + (∑ k, (P.ofLp k - A.ofLp k) * (P.ofLp k - B.ofLp k)) * G (a + b) 0 (y - P)) = ∑ k, dG a A k y * dG b B k y
  · have e (j) : dG a A j y*dG b B j y=4*a*b*(y j-A j)*(y j-B j)*(G a A y*G b B y) := by unfold dG; /-> ⊢ -2 * a * (y.ofLp j - A.ofLp j) * G a A y * (-2 * b * (y.ofLp j - B.ofLp j) * G b B y) = … -/ ring
    simp only [e,gg h k]
    --> ⊢ … * (‖y - P‖ ^ 2 * G (a + b) 0 (y - P) + ∑ x, (2 * P.ofLp x - A.ofLp x - B.ofLp x) * ((y - P).ofLp x * G (a + b) 0 (y - P)) + (∑ x, (P.ofLp x - A.ofLp x) * (P.ofLp x - B.ofLp x)) * G (a + b) 0 (y - P)) = ∑ x, 4 * a * b * (y.ofLp x - A.ofLp x) * (y.ofLp x - B.ofLp x) * (Real.exp (-(a * b / (a + b)) * ‖A - B‖ ^ 2) * G (a + b) (cen a b A B) y)
    simp only [G,sub_zero,Fin.sum_univ_three,P,nn,n2,PiLp.sub_apply]; ring
  --> ⊢ 4 * a * b * Real.exp (-(a * b / (a + b)) * ‖A - B‖ ^ 2) * (3 / (2 * (a + b)) * vol (a + b) + ∑ i, (2 * P.ofLp i - A.ofLp i - B.ofLp i) * 0 + (∑ k, (P.ofLp k - A.ofLp k) * (P.ofLp k - B.ofLp k)) * vol (a + b)) = 2 * kg a b (‖A - B‖ ^ 2)
  · unfold kg ov; generalize Real.exp _=E
    --> E : ℝ
    --> ⊢ 4 * a * b * E * … = 2 * (a * b / (a + b) * (3 - 2 * (a * b / (a + b)) * ‖A - B‖ ^ 2) * (vol (a + b) * E))
    simp [Fin.sum_univ_three,P,cen,nn,n2]; field_simp; ring
lemma capm {l r : ℝ} (h : l ≤ r) : cap r ≤ cap l := by unfold cap; gcongr
lemma exm {a l r : ℝ} (p : 0<a) (q : 0 ≤ l) (h : l ≤ r) : Real.exp (-a*r^2) ≤ Real.exp (-a*l^2) := by simp only [neg_mul]; gcongr
lemma ker (F : Facts) (r : ℝ) (p : 0 ≤ r) : wl r ≤ cap r+0.00001 ∧ wa r ≤ cap r+0.00001 ∧ cap r ≤ 1.00006*wu r+0.00001 := by
  obtain ⟨a,b,-,-,-,c,d,-⟩ := F
  --> a : ∀ k < KL + KS, 0 < Numerics.mt k ∧ 0 < mc k ∧ ∀ n < 6, 0 < mb k n
  --> b : ∀ k < 80, 0 < ut k ∧ 0 < uc k
  --> c : ∀ j < nr, wl (gr j) ≤ cap (gr (j + 1)) + 1e-5 ∧ wa (gr j) ≤ cap (gr (j + 1)) + 1e-5 ∧ cap (gr j) ≤ 1.00006 * wu (gr (j + 1)) + 1e-5
  --> d : wl (gr nr) ≤ 1e-5 ∧ wa (gr nr) ≤ 1e-5 ∧ cap (gr nr) ≤ 1e-5
  have m {l r : ℝ} (p : 0 ≤ l) (h : l ≤ r) : wl r ≤ wl l ∧ wa r ≤ wa l ∧ wu r ≤ wu l := by
    refine ⟨?_,?_,?_⟩ <;> refine sum_le_sum fun k q => ?_ <;> rw [mem_range] at q
    --> k : ℕ;  q : k < KL + KS
    --> ⊢ mc k * Real.exp (-Numerics.mt k * r ^ 2) ≤ mc k * Real.exp (-Numerics.mt k * l ^ 2)
    · exact mul_le_mul_of_nonneg_left (exm (a k q).1 p h) (a k q).2.1.le
    --> k : ℕ;  q : k < 70  ⊢ uc k * Real.exp (-ut k * r ^ 2) ≤ uc k * Real.exp (-ut k * l ^ 2)
    all_goals exact mul_le_mul_of_nonneg_left (exm (b k (by omega)).1 p h) (b k (by omega)).2.le
  have g (j) : 0 ≤ gr j := by unfold gr; /-> ⊢ 0 ≤ if j = 0 then 0 else Real.exp (↑j / 50000 - 16) -/ positivity
  by_contra N
  --> N : ¬(wl r ≤ cap r + 1e-5 ∧ wa r ≤ cap r + 1e-5 ∧ cap r ≤ 1.00006 * wu r + 1e-5)  ⊢ False
  have z (j) : j ≤ nr → gr j ≤ r := by
    induction j with
    --> ⊢ 0 ≤ nr → gr 0 ≤ r
    | zero => simp [gr,p]
    | succ j I =>
      --> I : j ≤ nr → gr j ≤ r  ⊢ j + 1 ≤ nr → gr (j + 1) ≤ r
      intro h; have l := I (by omega)
      --> h : j + 1 ≤ nr;  l : gr j ≤ r
      by_contra! u
      --> u : r < gr (j + 1)  ⊢ False
      obtain ⟨_,_,_⟩ := c j h
      --> left✝¹ : wl (gr j) ≤ cap (gr (j + 1)) + 1e-5;  left✝ : wa (gr j) ≤ cap (gr (j + 1)) + 1e-5
      --> right✝ : cap (gr j) ≤ 1.00006 * wu (gr (j + 1)) + 1e-5
      obtain ⟨_,_,_⟩ := m (g j) l
      --> left✝¹ : wl r ≤ wl (gr j);  left✝ : wa r ≤ wa (gr j);  right✝ : wu r ≤ wu (gr j)
      have := (m p u.le).2.2; have := capm l; have := capm u.le
      --> this✝¹ : wu (gr (j + 1)) ≤ wu r;  this✝ : cap r ≤ cap (gr j);  this : cap (gr (j + 1)) ≤ cap r
      exact N ⟨by linarith,by linarith,by linarith⟩
  have l := z _ le_rfl
  --> l : gr nr ≤ r
  obtain ⟨_,_,_⟩ := d
  --> left✝¹ : wl (gr nr) ≤ 1e-5;  left✝ : wa (gr nr) ≤ 1e-5;  right✝ : cap (gr nr) ≤ 1e-5
  obtain ⟨_,_,_⟩ := m (g _) l
  --> left✝¹ : wl r ≤ wl (gr nr);  left✝ : wa r ≤ wa (gr nr);  right✝ : wu r ≤ wu (gr nr)
  have := capm l
  --> this : cap r ≤ cap (gr nr)
  have : 0 ≤ cap r := by unfold cap; /-> ⊢ 0 ≤ 1 / max r 1e-6 -/ positivity
  have : 0 ≤ wu r := sum_nonneg fun k q => mul_nonneg (b k (mem_range.1 q)).2.le (Real.exp_nonneg _)
  exact N ⟨by linarith,by linarith,by linarith⟩
def U (k A : ℕ) (r : ℝ) := ∑ n ∈ range 6, uq k A n*Real.exp (-ue k n*r^2)
def Vs (A : ℕ) (r : ℝ) := ∑ k ∈ range KL, mc k*U k A r+∑ k ∈ range KS, mc (KL+k)*(if r<rad A then hub (U (KL+k) A r) else 0)
def Ph (A : ℕ) (r : ℝ) := 0.00001+∑ n ∈ range 80, pc A n*Real.exp (-pa n*r^2)
def La (A : ℕ) (r : ℝ) := ∑ n ∈ range 80, pc A n*(3*pa n-2*pa n^2*r^2)*Real.exp (-pa n*r^2)
lemma hubm {u v} (h : u ≤ v) : hub u ≤ hub v := by
  simp only [hub,max_def,min_def]; /-> ⊢ (if 0 ≤ if 1 ≤ u then 1 else u then if 1 ≤ u then 1 else u else 0) * u - (if 0 ≤ if 1 ≤ u then 1 else u then if 1 ≤ u then 1 else u else 0) ^ 2 / 2 ≤ (if 0 ≤ if 1 ≤ v then 1 else v then if 1 ≤ v then 1 else v else 0) * v - (if 0 ≤ if 1 ≤ v then 1 else v then if 1 ≤ v then 1 else v else 0) ^ 2 / 2 -/ split_ifs <;> nlinarith
lemma hub0 (u) : 0 ≤ hub u := by
  simp only [hub,max_def,min_def]; split_ifs <;> nlinarith
lemma sg0 (A r) : 0 ≤ sg A r := mul_nonneg (Z0 A) (le_max_left _ _)
lemma sgm (A) {l r} (h : l ≤ r) : sg A r ≤ sg A l := mul_le_mul_of_nonneg_left (max_le_max le_rfl (by linarith [capm h])) (Z0 A)
def Vp (A r) := Vs A r-ZZ A*cap r+sg A r
def El (A r) := (0.999934*La A r+(Vs A r-ZZ A*cap r)*Ph A r-|ka A| *sg A r)/Ph A r
def Good (b : ℕ → ℝ) (A r) := 0<Ph A r ∧ b 0 ≤ Ph A r ∧ b 1 ≤ -Ph A r ∧ b 2 ≤ Vp A r ∧ b 3 ≤ El A r ∧ b 4 ≤ sg A r ∧ b 5 ≤ -sg A r
lemma Good.m {b c A r} (h : Good b A r) (l : ∀ f, c f ≤ b f) : Good c A r := by
  obtain ⟨a,b,c,d,e,f,g⟩ := h
  --> l : ∀ (f : ℕ), c✝ f ≤ b✝ f;  a : 0 < Ph A r;  b : b✝ 0 ≤ Ph A r;  c : b✝ 1 ≤ -Ph A r
  --> d : b✝ 2 ≤ Vp A r;  e : b✝ 3 ≤ El A r;  f : b✝ 4 ≤ sg A r;  g : b✝ 5 ≤ -sg A r  ⊢ Good c✝ A r
  exact ⟨a,(l _).trans b,(l _).trans c,(l _).trans d,(l _).trans e,(l _).trans f,(l _).trans g⟩
lemma mm (e : ℝ) {l r h : ℝ} (a : l ≤ r) (b : r ≤ h) : min (e*l) (e*h) ≤ e*r := by
  rw [min_le_iff]; rcases le_total 0 e with p|p
  · left; nlinarith
  · right; nlinarith
lemma tstg (F : Facts) {A j t l h r} (p : 0 ≤ l) (a : l ≤ r) (b : t=0 → r ≤ h) (T : tst A j t l h=0) : Good (bn · A j) A r := by
  have r0 := p.trans a
  --> r0 : 0 ≤ r
  have g (c) {e} (q : 0<e) : gl c e t l h ≤ c*Real.exp (-e*r^2) := by
    unfold gl; split_ifs with u v
    --> u : c < 0  ⊢ c * Real.exp (-e * l ^ 2) ≤ c * Real.exp (-e * r ^ 2)
    · exact mul_le_mul_of_nonpos_left (exm q p a) u.le
    --> u : ¬c < 0;  v : t = 0  ⊢ c * Real.exp (-e * h ^ 2) ≤ c * Real.exp (-e * r ^ 2)
    · exact mul_le_mul_of_nonneg_left (exm q r0 (b v)) (not_lt.1 u)
    --> u : ¬c < 0;  v : ¬t = 0  ⊢ 0 ≤ c * Real.exp (-e * r ^ 2)
    · exact mul_nonneg (not_lt.1 u) (Real.exp_nonneg _)
  have P (n) (q : n ∈ range 80) := F.2.2.1 n (mem_range.1 q)
  --> P : ∀ n ∈ range 80, 0 < pa n
  have h1 : pl A t l h ≤ Ph A r := add_le_add le_rfl (sum_le_sum fun n q => g _ (P n q))
  have h2 : Ph A r ≤ ph A t l h := by
    have := sum_le_sum fun n q => (g (-pc A n) (P n q)).trans_eq (neg_mul _ _)
    --> this : ∑ i ∈ range 80, gl (-pc A i) (pa i) t l h ≤ ∑ i ∈ range 80, -(pc A i * Real.exp (-pa i * r ^ 2))
    rw [sum_neg_distrib] at this; unfold Ph ph; /-> this : ∑ i ∈ range 80, gl (-pc A i) (pa i) t l h ≤ -∑ x ∈ range 80, pc A x * Real.exp (-pa x * r ^ 2)  ⊢ 1e-5 + ∑ n ∈ range 80, pc A n * Real.exp (-pa n * r ^ 2) ≤ 1e-5 - ∑ n ∈ range 80, gl (-pc A n) (pa n) t l h -/ linarith
  have u (k) (q : k<KL+KS) : ∑ n ∈ range 6, gl (uq k A n) (ue k n) t l h ≤ U k A r := sum_le_sum fun n z => g _ (by
    --> k : ℕ;  q : k < KL + KS;  n : ℕ;  z : n ∈ range 6  ⊢ 0 < ue k n
    have := (F.1 k q).1; have := (F.1 k q).2.2 n (mem_range.1 z); unfold ue; /-> this✝ : 0 < Numerics.mt k;  this : 0 < mb k n  ⊢ 0 < 2 * Numerics.mt k * mb k n / (2 * Numerics.mt k + mb k n) -/ positivity)
  have h3 : vl A t l h ≤ Vs A r-ZZ A*cap l := by
    refine sub_le_sub_right (add_le_add (sum_le_sum fun k q => ?_) ?_) _
    --> k : ℕ;  q : k ∈ range KL  ⊢ mc k * ∑ n ∈ range 6, gl (uq k A n) (ue k n) t l h ≤ mc k * U k A r
    · rw [mem_range] at q; /-> q : k < KL -/ exact mul_le_mul_of_nonneg_left (u k (by omega)) (F.1 k (by omega)).2.1.le
    --> ⊢ (if t = 0 ∧ h < rad A then ∑ k ∈ range KS, mc (KL + k) * hub (∑ n ∈ range 6, gl (uq (KL + k) A n) (ue (KL + k) n) t l h) else 0) ≤ ∑ k ∈ range KS, mc (KL + k) * if r < rad A then hub (U (KL + k) A r) else 0
    · have z (k) (q : k ∈ range KS) : KL+k<KL+KS := by simpa using q
      by_cases w : t=0 ∧ h<rad A
      --> w : t = 0 ∧ h < rad A
      · simp only [if_pos w,if_pos ((b w.1).trans_lt w.2)]
        --> ⊢ … ≤ ∑ x ∈ range KS, mc (KL + x) * hub (U (KL + x) A r)
        exact sum_le_sum fun k q => mul_le_mul_of_nonneg_left (hubm (u _ (z k q))) (F.1 _ (z k q)).2.1.le
      --> w : ¬(t = 0 ∧ h < rad A)
      · rw [if_neg w]; /-> ⊢ 0 ≤ ∑ k ∈ range KS, mc (KL + k) * if r < rad A then hub (U (KL + k) A r) else 0 -/ exact sum_nonneg fun k q => mul_nonneg (F.1 _ (z k q)).2.1.le (ite_nonneg (hub0 _) le_rfl)
  have h4 : ∑ n ∈ range 80, lterm (pc A n) (pa n) t l h ≤ La A r := by
    refine sum_le_sum fun n q => ?_
    --> n : ℕ;  q : n ∈ range 80
    --> ⊢ lterm (pc A n) (pa n) t l h ≤ pc A n * (3 * pa n - 2 * pa n ^ 2 * r ^ 2) * Real.exp (-pa n * r ^ 2)
    have q := P n q
    --> q : 0 < pa n
    generalize pa n=e at q ⊢; generalize pc A n=c
    --> e : ℝ;  q : 0 < e;  c : ℝ
    --> ⊢ lterm c e t l h ≤ c * (3 * e - 2 * e ^ 2 * r ^ 2) * Real.exp (-e * r ^ 2)
    unfold lterm; dsimp only; split_ifs with w
    --> w : t = 0  ⊢ gl (min (c * (3 * e - 2 * e ^ 2 * l ^ 2)) (c * (3 * e - 2 * e ^ 2 * h ^ 2))) e t l h ≤ …
    · refine (g _ q).trans (mul_le_mul_of_nonneg_right ?_ (Real.exp_nonneg _))
      --> ⊢ min (c * (3 * e - 2 * e ^ 2 * l ^ 2)) (c * (3 * e - 2 * e ^ 2 * h ^ 2)) ≤ c * (3 * e - 2 * e ^ 2 * r ^ 2)
      have := mm (-2*c*e^2) (pow_le_pow_left₀ p a 2) (pow_le_pow_left₀ r0 (b w) 2)
      --> this : min (-2 * c * e ^ 2 * l ^ 2) (-2 * c * e ^ 2 * h ^ 2) ≤ -2 * c * e ^ 2 * r ^ 2
      rw [min_le_iff] at this ⊢; /-> this : -2 * c * e ^ 2 * l ^ 2 ≤ -2 * c * e ^ 2 * r ^ 2 ∨ -2 * c * e ^ 2 * h ^ 2 ≤ -2 * c * e ^ 2 * r ^ 2  ⊢ c * (3 * e - 2 * e ^ 2 * l ^ 2) ≤ c * (3 * e - 2 * e ^ 2 * r ^ 2) ∨ c * (3 * e - 2 * e ^ 2 * h ^ 2) ≤ c * (3 * e - 2 * e ^ 2 * r ^ 2) -/ exact this.imp (fun z => by linarith only [z]) (fun z => by linarith only [z])
    --> w : ¬t = 0
    --> ⊢ -(|c| * (4 * e * Real.exp (-(e / 2) * l ^ 2))) ≤ c * (3 * e - 2 * e ^ 2 * r ^ 2) * Real.exp (-e * r ^ 2)
    · apply neg_le_of_abs_le
      --> ⊢ |c * (3 * e - 2 * e ^ 2 * r ^ 2) * Real.exp (-e * r ^ 2)| ≤ |c| * (4 * e * Real.exp (-(e / 2) * l ^ 2))
      rw [abs_mul,abs_mul,Real.abs_exp,mul_assoc]; refine mul_le_mul_of_nonneg_left ?_ (abs_nonneg _)
      --> ⊢ |3 * e - 2 * e ^ 2 * r ^ 2| * Real.exp (-e * r ^ 2) ≤ 4 * e * Real.exp (-(e / 2) * l ^ 2)
      have z : |3*e-2*e^2*r^2| ≤ 4*e*Real.exp (e/2*r^2) := by
        have := mul_le_mul_of_nonneg_left (Real.add_one_le_exp (e/2*r^2)) q.le
        --> this : e * (e / 2 * r ^ 2 + 1) ≤ e * Real.exp (e / 2 * r ^ 2)
        rw [abs_le]; /-> ⊢ -(4 * e * Real.exp (e / 2 * r ^ 2)) ≤ 3 * e - 2 * e ^ 2 * r ^ 2 ∧ 3 * e - 2 * e ^ 2 * r ^ 2 ≤ 4 * e * Real.exp (e / 2 * r ^ 2) -/ constructor <;> nlinarith only [this,q,sq_nonneg (e*r)]
      refine (mul_le_mul_of_nonneg_right z (Real.exp_nonneg _)).trans ?_
      --> ⊢ 4 * e * Real.exp (e / 2 * r ^ 2) * Real.exp (-e * r ^ 2) ≤ 4 * e * Real.exp (-(e / 2) * l ^ 2)
      rw [mul_assoc,← Real.exp_add,show e/2*r^2+ -e*r^2= -(e/2)*r^2 by ring]
      --> ⊢ 4 * e * Real.exp (-(e / 2) * r ^ 2) ≤ 4 * e * Real.exp (-(e / 2) * l ^ 2)
      exact mul_le_mul_of_nonneg_left (exm (half_pos q) p a) (by positivity)
  have h5 : (if t=0 then sg A h else 0) ≤ sg A r := by split_ifs with w; /-> w : t = 0  ⊢ sg A h ≤ sg A r -/ exacts [sgm A (b w),sg0 _ _]
  have h6 := sgm A a
  --> h6 : sg A r ≤ sg A l
  have h7 : sg A l-ZZ A*cap l ≤ sg A r-ZZ A*cap r := by
    simp only [sg,← mul_sub]; refine mul_le_mul_of_nonneg_left ?_ (Z0 A)
    --> ⊢ max 0 (cap l - 2) - cap l ≤ max 0 (cap r - 2) - cap r
    simp only [max_def]; /-> ⊢ (if 0 ≤ cap l - 2 then cap l - 2 else 0) - cap l ≤ (if 0 ≤ cap r - 2 then cap r - 2 else 0) - cap r -/ split_ifs <;> linarith [capm a]
  obtain ⟨t1,t2,t3,t4,t5,t6,t7,t8⟩ := (Ne.ite_eq_left_iff (by decide : (0:ℕ)≠1)).1 T
  --> t1 : 0 < pl A t l h;  t2 : bn 0 A j ≤ pl A t l h;  t3 : bn 1 A j ≤ -ph A t l h
  --> t4 : bn 2 A j ≤ vl A t l h + sg A l;  t5 : bn 4 A j ≤ if t = 0 then sg A h else 0
  --> t6 : bn 5 A j ≤ -sg A l
  --> t7 : (bn 3 A j - vl A t l h) * pl A t l h ≤ 0.999934 * ∑ n ∈ range 80, lterm (pc A n) (pa n) t l h - |ka A| * sg A l
  --> t8 : (bn 3 A j - vl A t l h) * ph A t l h ≤ 0.999934 * ∑ n ∈ range 80, lterm (pc A n) (pa n) t l h - |ka A| * sg A l
  have pp := t1.trans_le h1
  --> pp : 0 < Ph A r
  refine ⟨pp,t2.trans h1,t3.trans (neg_le_neg h2),t4.trans (by unfold Vp; linarith),(le_div_iff₀ pp).2 ?_,t5.trans h5,t6.trans (neg_le_neg h6)⟩
  --> ⊢ (fun x => bn x A j) 3 * Ph A r ≤ 0.999934 * La A r + (Vs A r - ZZ A * cap r) * Ph A r - |ka A| * sg A r
  have := mul_le_mul_of_nonneg_left h6 (abs_nonneg (ka A))
  --> this : |ka A| * sg A r ≤ |ka A| * sg A l
  have := mul_le_mul_of_nonneg_right (h3.trans (sub_le_sub_left (mul_le_mul_of_nonneg_left (capm a) (Z0 A)) _)) pp.le
  --> this : vl A t l h * Ph A r ≤ (Vs A r - ZZ A * cap r) * Ph A r
  rcases min_le_iff.1 (mm (vl A t l h-bn 3 A j) h1 h2) with w|w <;> linarith
lemma bisg (F : Facts) {A j r} (d) : ∀ l h, 0 ≤ l → l ≤ r → r ≤ h → bis d A j l h=0 → Good (bn · A j) A r := by
  induction d with
  --> ⊢ ∀ (l h : ℝ), 0 ≤ l → l ≤ r → r ≤ h → bis 0 A j l h = 0 → Good (fun x => bn x A j) A r
  | zero => intro l h _ _ _ T; rw [bis] at T; /-> l h : ℝ;  a✝² : 0 ≤ l;  a✝¹ : l ≤ r;  a✝ : r ≤ h;  T : (if 0 = 0 then 1 else if tst A j 0 l h = 0 then 0 else if bis (0 - 1) A j l ((l + h) / 2) = 0 then bis (0 - 1) A j ((l + h) / 2) h else 1) = 0 -/ simp at T
  | succ d I =>
    --> I : ∀ (l h : ℝ), 0 ≤ l → l ≤ r → r ≤ h → bis d A j l h = 0 → Good (fun x => bn x A j) A r
    --> ⊢ ∀ (l h : ℝ), 0 ≤ l → l ≤ r → r ≤ h → bis (d + 1) A j l h = 0 → Good (fun x => bn x A j) A r
    intro l h p a b T; rw [bis,if_neg (by omega)] at T
    --> l h : ℝ;  p : 0 ≤ l;  a : l ≤ r;  b : r ≤ h
    --> T : (if tst A j 0 l h = 0 then 0 else if bis (d + 1 - 1) A j l ((l + h) / 2) = 0 then bis (d + 1 - 1) A j ((l + h) / 2) h else 1) = 0
    split_ifs at T with u v
    --> u : tst A j 0 l h = 0;  T : 0 = 0
    · exact tstg F p a (fun _ => b) u
    --> u : ¬tst A j 0 l h = 0;  v : bis (d + 1 - 1) A j l ((l + h) / 2) = 0
    --> T : bis (d + 1 - 1) A j ((l + h) / 2) h = 0
    · rcases le_total r ((l+h)/2) with w|w
      --> w : r ≤ (l + h) / 2
      exacts [I _ _ p a w v,I _ _ (by linarith) w b T]
lemma rmg (F : Facts) {A r} (q : A<7) (d) : ∀ j:ℕ, j ≤ 65536 → (j:ℝ) ≤ 4096*r → (j=65536 ∨ 4096*r ≤ (j+2^d:ℕ)) → Good (rm d · A j) A r := by
  induction d with
  | zero =>
    --> ⊢ ∀ j ≤ 65536, ↑j ≤ 4096 * r → j = 65536 ∨ 4096 * r ≤ ↑(j + 2 ^ 0) → Good (fun x => rm 0 x A j) A r
    intro j a b c
    --> j : ℕ;  a : j ≤ 65536;  b : ↑j ≤ 4096 * r;  c : j = 65536 ∨ 4096 * r ≤ ↑(j + 2 ^ 0)
    refine Good.m (b:=(bn · A j)) ?_ fun f => by rw [rm]; /-> f : ℕ  ⊢ (if 0 = 0 then bn f A j else min (rm (0 - 1) f A j) (rm (0 - 1) f A (min 65536 (j + 2 ^ (0 - 1))))) ≤ bn f A j -/ simp
    --> ⊢ Good (fun x => bn x A j) A r
    obtain ⟨-,-,-,-,-,-,-,u,v,-⟩ := id F
    --> u : ∀ A < 7, tst A 65536 1 16 16 = 0
    --> v : ∀ j < 65536, ∀ A < 7, bis 40 A j (↑j / 4096) ((↑j + 1) / 4096) = 0
    by_cases e : j=65536
    --> e : j = 65536
    · subst e; /-> a : 65536 ≤ 65536;  b : ↑65536 ≤ 4096 * r;  c : 65536 = 65536 ∨ 4096 * r ≤ ↑(65536 + 2 ^ 0)  ⊢ Good (fun x => bn x A 65536) A r -/ exact tstg F (by norm_num) (by push_cast at b; linarith) (by simp) (u A q)
    --> e : ¬j = 65536
    · have c := c.resolve_left e; push_cast at c
      --> c : 4096 * r ≤ ↑j + 1
      exact bisg F _ _ _ (by positivity) (by linarith) (by linarith) (v j (by omega) A q)
  | succ d I =>
    --> I : ∀ j ≤ 65536, ↑j ≤ 4096 * r → j = 65536 ∨ 4096 * r ≤ ↑(j + 2 ^ d) → Good (fun x => rm d x A j) A r
    --> ⊢ ∀ j ≤ 65536, ↑j ≤ 4096 * r → j = 65536 ∨ 4096 * r ≤ ↑(j + 2 ^ (d + 1)) → Good (fun x => rm (d + 1) x A j) A r
    intro j a b c
    --> j : ℕ;  a : j ≤ 65536;  b : ↑j ≤ 4096 * r;  c : j = 65536 ∨ 4096 * r ≤ ↑(j + 2 ^ (d + 1))
    by_cases e : j=65536 ∨ 4096*r ≤ (j+2^d:ℕ)
    --> e : j = 65536 ∨ 4096 * r ≤ ↑(j + 2 ^ d)
    · exact (I j a b e).m fun f => by rw [rm,if_neg (by omega)]; /-> f : ℕ  ⊢ min (rm (d + 1 - 1) f A j) (rm (d + 1 - 1) f A (min 65536 (j + 2 ^ (d + 1 - 1)))) ≤ rm d f A j -/ exact min_le_left _ _
    --> e : ¬(j = 65536 ∨ 4096 * r ≤ ↑(j + 2 ^ d))
    · rw [not_or,not_le] at e
      --> e : ¬j = 65536 ∧ ↑(j + 2 ^ d) < 4096 * r
      refine (I (min 65536 (j+2^d)) (min_le_left _ _) ((Nat.cast_le.2 (min_le_right _ _)).trans e.2.le) ?_).m fun f => by rw [rm,if_neg (by omega)]; /-> f : ℕ  ⊢ min (rm (d + 1 - 1) f A j) (rm (d + 1 - 1) f A (min 65536 (j + 2 ^ (d + 1 - 1)))) ≤ rm d f A (min 65536 (j + 2 ^ d)) -/ exact min_le_right _ _
      --> ⊢ min 65536 (j + 2 ^ d) = 65536 ∨ 4096 * r ≤ ↑(min 65536 (j + 2 ^ d) + 2 ^ d)
      refine (min_choice _ _).imp_right fun h => ?_
      --> h : min 65536 (j + 2 ^ d) = j + 2 ^ d  ⊢ 4096 * r ≤ ↑(min 65536 (j + 2 ^ d) + 2 ^ d)
      rw [h]; /-> ⊢ 4096 * r ≤ ↑(j + 2 ^ d + 2 ^ d) -/ exact (c.resolve_left e.1).trans (Nat.cast_le.2 (by omega))
def OK (r : ℕ → ℝ) := 0<∑ A ∈ range 7, Ph A (r A) ∧ 0 ≤ 0.999934*∑ A ∈ range 7, La A (r A)+(∑ A ∈ range 7, (Vs A (r A)-ZZ A*cap (r A))-en)*∑ A ∈ range 7, Ph A (r A)
lemma okg {r : ℕ → ℝ} (b : ℕ → ℕ → ℝ) (g : ∀ A ∈ range 7, Good (b · A) A (r A)) (h : 0 ≤ ∑ A ∈ range 7, ((b 3 A+(∑ B ∈ range 7, b 2 B-b 2 A)-en)*Ph A (r A)+(|ka A|+(∑ B ∈ range 7, b 1 B-b 1 A))*sg A (r A))) : OK r := by
  refine ⟨sum_pos (fun A q => (g A q).1) (by simp),?_⟩
  --> ⊢ 0 ≤ 0.999934 * ∑ A ∈ range 7, La A (r A) + (∑ A ∈ range 7, (Vs A (r A) - ZZ A * cap (r A)) - en) * ∑ A ∈ range 7, Ph A (r A)
  refine h.trans ((sum_le_sum (g:=fun A => 0.999934*La A (r A)+(∑ B ∈ range 7, Vp B (r B)-en)*Ph A (r A)-(∑ B ∈ range 7, Ph B (r B))*sg A (r A)) fun A q => ?_).trans_eq ?_)
  --> A : ℕ;  q : A ∈ range 7
  --> ⊢ (b 3 A + (∑ B ∈ range 7, b 2 B - b 2 A) - en) * Ph A (r A) + (|ka A| + (∑ B ∈ range 7, b 1 B - b 1 A)) * sg A (r A) ≤ 0.999934 * La A (r A) + (∑ B ∈ range 7, Vp B (r B) - en) * Ph A (r A) - (∑ B ∈ range 7, Ph B (r B)) * sg A (r A)
  · have a := sum_le_sum (s:=(range 7).erase A) fun B q => (g B (mem_of_mem_erase q)).2.2.1
    --> a : ∑ i ∈ (range 7).erase A, (fun x => b x i) 1 ≤ ∑ i ∈ (range 7).erase A, -Ph i (r i)
    have c := sum_le_sum (s:=(range 7).erase A) fun B q => (g B (mem_of_mem_erase q)).2.2.2.1
    --> c : ∑ i ∈ (range 7).erase A, (fun x => b x i) 2 ≤ ∑ i ∈ (range 7).erase A, Vp i (r i)
    simp only [sum_erase_eq_sub q,sum_neg_distrib] at a c
    --> a : ∑ x ∈ range 7, b 1 x - b 1 A ≤ -∑ x ∈ range 7, Ph x (r x) - -Ph A (r A)
    --> c : ∑ x ∈ range 7, b 2 x - b 2 A ≤ ∑ i ∈ range 7, Vp i (r i) - Vp A (r A)
    have a := mul_le_mul_of_nonneg_right a (sg0 A (r A))
    --> a : (∑ x ∈ range 7, b 1 x - b 1 A) * sg A (r A) ≤ (-∑ x ∈ range 7, Ph x (r x) - -Ph A (r A)) * sg A (r A)
    have c := mul_le_mul_of_nonneg_right c (g A q).1.le
    --> c : (∑ x ∈ range 7, b 2 x - b 2 A) * Ph A (r A) ≤ (∑ i ∈ range 7, Vp i (r i) - Vp A (r A)) * Ph A (r A)
    have e := (le_div_iff₀ (g A q).1).1 (g A q).2.2.2.2.1
    --> e : (fun x => b x A) 3 * Ph A (r A) ≤ 0.999934 * La A (r A) + (Vs A (r A) - ZZ A * cap (r A)) * Ph A (r A) - |ka A| * sg A (r A)
    rw [Vp.eq_1 A] at c; /-> c : … ≤ (∑ i ∈ range 7, Vp i (r i) - (Vs A (r A) - ZZ A * cap (r A) + sg A (r A))) * Ph A (r A) -/ linarith only [a,c,e]
  --> ⊢ ∑ i ∈ range 7, (0.999934 * La i (r i) + (∑ B ∈ range 7, Vp B (r B) - en) * Ph i (r i) - (∑ B ∈ range 7, Ph B (r B)) * sg i (r i)) = …
  · simp only [sum_add_distrib,sum_sub_distrib,← mul_sum,Vp]; /-> ⊢ 0.999934 * ∑ i ∈ range 7, La i (r i) + (∑ x ∈ range 7, Vs x (r x) - ∑ x ∈ range 7, ZZ x * cap (r x) + ∑ x ∈ range 7, sg x (r x) - en) * ∑ B ∈ range 7, Ph B (r B) - (∑ B ∈ range 7, Ph B (r B)) * ∑ x ∈ range 7, sg x (r x) = 0.999934 * ∑ i ∈ range 7, La i (r i) + (∑ x ∈ range 7, Vs x (r x) - ∑ x ∈ range 7, ZZ x * cap (r x) - en) * ∑ B ∈ range 7, Ph B (r B) -/ ring
lemma cellg (F : Facts) (p : Space) {d x y z h} (a : |p 0-x| ≤ h) (b : |p 1-y| ≤ h) (c : |p 2-z| ≤ h) (T : cell d x y z h=0) : OK fun A => ‖p-RR A‖ := by
  obtain ⟨u,v⟩ := (Ne.ite_eq_left_iff (by decide : (0:ℕ)≠1)).1 T
  let q : Space := !₂[x,y,z]
  have n : ‖p-q‖ ≤ 1.7321*h := by
    have h0 := (abs_nonneg _).trans a
    --> h0 : 0 ≤ h
    apply le_of_sq_le_sq _ (by positivity)
    --> ⊢ ‖p - q‖ ^ 2 ≤ (1.7321 * h) ^ 2
    rw [nn]; change n2 (p 0-x) (p 1-y) (p 2-z) ≤ _
    --> ⊢ n2 (p.ofLp 0 - x) (p.ofLp 1 - y) (p.ofLp 2 - z) ≤ (1.7321 * h) ^ 2
    have s {t : ℝ} (a : |t| ≤ h) := sq_le_sq' (abs_le.1 a).1 (abs_le.1 a).2
    --> s : ∀ {t : ℝ}, |t| ≤ h → t ^ 2 ≤ h ^ 2
    unfold n2; /-> ⊢ (p.ofLp 0 - x) * (p.ofLp 0 - x) + (p.ofLp 1 - y) * (p.ofLp 1 - y) + (p.ofLp 2 - z) * (p.ofLp 2 - z) ≤ (1.7321 * h) ^ 2 -/ nlinarith only [s a,s b,s c,sq_nonneg h]
  let r (A) := √(n2 (x-R0 A) (y-R1 A) (z-R2 A))
  let j (A) := min 65536 (Numerics.hint 17 0 (4096*(r A-1.7321*h)))
  have g (A) (m : A ∈ range 7) : Good (rm d · A (j A)) A ‖p-RR A‖ := by
    rw [mem_range] at m
    --> m : A < 7
    have e : ‖q-RR A‖=r A := by rw [← Real.sqrt_sq (norm_nonneg _),nn]; /-> ⊢ √(n2 (q.ofLp 0 - (RR A).ofLp 0) (q.ofLp 1 - (RR A).ofLp 1) (q.ofLp 2 - (RR A).ofLp 2)) = r A -/ rfl
    have t := abs_norm_sub_norm_le (p-RR A) (q-RR A)
    --> t : |‖p - RR A‖ - ‖q - RR A‖| ≤ ‖p - RR A - (q - RR A)‖
    rw [sub_sub_sub_cancel_right,e,abs_le] at t
    --> t : -‖p - q‖ ≤ ‖p - RR A‖ - r A ∧ ‖p - RR A‖ - r A ≤ ‖p - q‖
    refine rmg F m d _ (min_le_left _ _) ?_ ((u A m).2.imp_right fun w => le_trans (b:=4096*(r A+1.7321*h)) (by linarith only [t.2,n]) w)
    --> ⊢ ↑(j A) ≤ 4096 * ‖p - RR A‖
    rcases (u A m).1 with w|w
    --> w : (fun A => min 65536 (hint 17 0 (4096 * ((fun A => √(n2 (x - R0 A) (y - R1 A) (z - R2 A))) A - 1.7321 * h)))) A = 0
    · rw [show j A=0 from w]; /-> ⊢ ↑0 ≤ 4096 * ‖p - RR A‖ -/ simp
    --> w : ↑((fun A => min 65536 (hint 17 0 (4096 * ((fun A => √(n2 (x - R0 A) (y - R1 A) (z - R2 A))) A - 1.7321 * h)))) A) ≤ 4096 * ((fun A => √(n2 (x - R0 A) (y - R1 A) (z - R2 A))) A - 1.7321 * h)
    · exact le_trans (b:=4096*(r A-1.7321*h)) w (by linarith only [t.1,n])
  refine okg (fun f A => rm d f A (j A)) g (v.trans (sum_le_sum fun A m => ?_))
  --> A : ℕ;  m : A ∈ range 7  ⊢ (long)
  obtain ⟨-,a,b,-,-,c,d⟩ := g A m
  --> T : cell d✝ x y z h = 0;  g : ∀ A ∈ range 7, Good (fun x => rm d✝ x A (j A)) A ‖p - RR A‖
  --> a : (fun x => rm d✝ x A (j A)) 0 ≤ Ph A ‖p - RR A‖
  --> b : (fun x => rm d✝ x A (j A)) 1 ≤ -Ph A ‖p - RR A‖
  --> c : (fun x => rm d✝ x A (j A)) 4 ≤ sg A ‖p - RR A‖
  --> d : (fun x => rm d✝ x A (j A)) 5 ≤ -sg A ‖p - RR A‖  ⊢ (long)
  exact add_le_add (mm _ a (le_neg.1 b)) (mm _ c (le_neg.1 d))
def In (p x h : ℝ) := x ≤ p ∧ p ≤ x+h
lemma treeg (F : Facts) (p : Space) (d) : ∀ x y z h, In (p 0) x h → In (p 1) y h → In (p 2) z h → tree d x y z h=0 → OK fun A => ‖p-RR A‖ := by
  induction d with
  --> ⊢ ∀ (x y z h : ℝ), In (p.ofLp 0) x h → In (p.ofLp 1) y h → In (p.ofLp 2) z h → tree 0 x y z h = 0 → OK fun A => ‖p - RR A‖
  | zero => intro x y z h _ _ _ T; rw [tree] at T; /-> x y z h : ℝ;  a✝² : In (p.ofLp 0) x h;  a✝¹ : In (p.ofLp 1) y h;  a✝ : In (p.ofLp 2) z h;  T : (if 0 = 0 then 1 else if cell (0 + 2) (x + h / 2) (y + h / 2) (z + h / 2) (h / 2) = 0 then 0 else ∑ a ∈ range 2, ∑ b ∈ range 2, ∑ c ∈ range 2, tree (0 - 1) (x + ↑a * (h / 2)) (y + ↑b * (h / 2)) (z + ↑c * (h / 2)) (h / 2)) = 0 -/ simp at T
  | succ d I =>
    --> I : ∀ (x y z h : ℝ), In (p.ofLp 0) x h → In (p.ofLp 1) y h → In (p.ofLp 2) z h → tree d x y z h = 0 → OK fun A => ‖p - RR A‖
    --> ⊢ ∀ (x y z h : ℝ), In (p.ofLp 0) x h → In (p.ofLp 1) y h → In (p.ofLp 2) z h → tree (d + 1) x y z h = 0 → OK fun A => ‖p - RR A‖
    intro x y z h a b c T; rw [tree,if_neg (by omega)] at T
    --> x y z h : ℝ;  a : In (p.ofLp 0) x h;  b : In (p.ofLp 1) y h;  c : In (p.ofLp 2) z h
    --> T : (if cell (d + 1 + 2) (x + h / 2) (y + h / 2) (z + h / 2) (h / 2) = 0 then 0 else ∑ a ∈ range 2, ∑ b ∈ range 2, ∑ c ∈ range 2, tree (d + 1 - 1) (x + ↑a * (h / 2)) (y + ↑b * (h / 2)) (z + ↑c * (h / 2)) (h / 2)) = 0
    split_ifs at T with u
    --> u : cell (d + 1 + 2) (x + h / 2) (y + h / 2) (z + h / 2) (h / 2) = 0;  T : 0 = 0
    · have s {p x} (a : In p x h) : |p-(x+h/2)| ≤ h/2 := abs_le.2 ⟨by linarith [a.1],by linarith [a.2]⟩
      exact cellg F p (s a) (s b) (s c) u
    --> u : ¬cell (d + 1 + 2) (x + h / 2) (y + h / 2) (z + h / 2) (h / 2) = 0
    --> T : ∑ a ∈ range 2, ∑ b ∈ range 2, ∑ c ∈ range 2, tree (d + 1 - 1) (x + ↑a * (h / 2)) (y + ↑b * (h / 2)) (z + ↑c * (h / 2)) (h / 2) = 0
    · have s {p x} (a : In p x h) : ∃ k ∈ range 2, In p (x+(k:ℕ)*(h/2)) (h/2) := by
        obtain ⟨a,b⟩ := a
        --> a : x ≤ p;  b : p ≤ x + h
        rcases le_total p (x+h/2) with w|w
        --> w : p ≤ x + h / 2
        · refine ⟨0,by simp,?_,?_⟩ <;> push_cast <;> linarith
        --> w : x + h / 2 ≤ p
        · refine ⟨1,by simp,?_,?_⟩ <;> push_cast <;> linarith
      obtain ⟨i,i1,a⟩ := s a; obtain ⟨j,j1,b⟩ := s b; obtain ⟨k,k1,c⟩ := s c
      --> i : ℕ;  i1 : i ∈ range 2;  a : In (p.ofLp 0) (x + ↑i * (h / 2)) (h / 2);  j : ℕ;  j1 : j ∈ range 2
      --> b : In (p.ofLp 1) (y + ↑j * (h / 2)) (h / 2);  k : ℕ;  k1 : k ∈ range 2
      --> c : In (p.ofLp 2) (z + ↑k * (h / 2)) (h / 2)
      simp only [sum_eq_zero_iff] at T
      --> T : ∀ i ∈ range 2, ∀ i_1 ∈ range 2, ∀ i_2 ∈ range 2, tree (d + 1 - 1) (x + ↑i * (h / 2)) (y + ↑i_1 * (h / 2)) (z + ↑i_2 * (h / 2)) (h / 2) = 0
      exact I _ _ _ _ a b c (T i i1 j j1 k k1)
lemma okall (F : Facts) (p : Space) : OK fun A => ‖p-RR A‖ := by
  obtain ⟨-,-,-,-,-,-,-,t,-,u,v,-⟩ := id F
  --> t : ∀ A < 7, tst A 65536 1 16 16 = 0
  --> u : ∀ a < 160, ∀ b < 160, ∀ c < 160, tree 9 (-20 + ↑a * 0.25) (-20 + ↑b * 0.25) (-20 + ↑c * 0.25) 0.25 = 0
  --> v : ∀ A < 7, 0 ≤ bn 3 A 65536 + (∑ B ∈ range 7, bn 2 B 65536 - bn 2 A 65536) - en
  by_cases! h : ∀ k, |p k|<20
  --> h : ∀ (k : Fin 3), |p.ofLp k| < 20
  · have s (k) : ∃ a:ℕ, a<160 ∧ In (p k) (-20+a*0.25) 0.25 := by
      obtain ⟨a,b⟩ := abs_lt.1 (h k)
      --> a : -20 < p.ofLp k;  b : p.ofLp k < 20
      have z : 0 ≤ 4*p k+80 := by linarith
      exact ⟨⌊4*p k+80⌋₊,(Nat.floor_lt z).2 (by push_cast; linarith),by linarith [Nat.floor_le z],by linarith [Nat.lt_floor_add_one (4*p k+80)]⟩
    choose a b c using s
    --> a : Fin 3 → ℕ;  b : ∀ (k : Fin 3), a k < 160
    --> c : ∀ (k : Fin 3), In (p.ofLp k) (-20 + ↑(a k) * 0.25) 0.25
    exact treeg F p _ _ _ _ _ (c 0) (c 1) (c 2) (u _ (b 0) _ (b 1) _ (b 2))
  --> h : ∃ k, 20 ≤ |p.ofLp k|
  · obtain ⟨k,h⟩ := h
    --> k : Fin 3;  h : 20 ≤ |p.ofLp k|
    have l (A) (q : A<7) : 16 ≤ ‖p-RR A‖ := by
      have a : |RR A k| ≤ 4 := by interval_cases A <;> fin_cases k <;> norm_num [RR,R0,R1,R2,abs_le]
      have b : |p k-RR A k| ≤ _ := PiLp.norm_apply_le (p-RR A) k
      --> b : |p.ofLp k - (RR A).ofLp k| ≤ ‖p - RR A‖
      linarith [abs_sub_abs_le_abs_sub (p k) (RR A k)]
    refine okg (fun f A => bn f A 65536) (fun A q => ?_) (sum_nonneg fun A q => ?_) <;> rw [mem_range] at q
    --> A : ℕ;  q : A < 7  ⊢ Good (fun x => bn x A 65536) A ‖p - RR A‖
    · exact tstg F (by norm_num) (l A q) (by simp) (t A q)
    --> A : ℕ;  q : A < 7
    --> ⊢ 0 ≤ (bn 3 A 65536 + (∑ B ∈ range 7, bn 2 B 65536 - bn 2 A 65536) - en) * Ph A ‖p - RR A‖ + (|ka A| + (∑ B ∈ range 7, bn 1 B 65536 - bn 1 A 65536)) * sg A ‖p - RR A‖
    · have : sg A ‖p-RR A‖=0 := le_antisymm ((sgm A (l A q)).trans (by norm_num [sg,cap])) (sg0 _ _)
      simp only [this,mul_zero,add_zero]
      --> ⊢ 0 ≤ (bn 3 A 65536 + (∑ B ∈ range 7, bn 2 B 65536 - bn 2 A 65536) - en) * Ph A ‖p - RR A‖
      exact mul_nonneg (v A q) (tstg F (by norm_num) (l A q) (by simp) (t A q)).1.le
def V (y : Space) := ∑ A ∈ range 7, (Vs A ‖y-RR A‖-ZZ A*cap ‖y-RR A‖)
lemma one (F : Facts) {f} (s : Sm f) (c : HasCompactSupport f) (i) : ∃ w : X → ℝ, Continuous w ∧ (∀ x, en ≤ 0.499967*w x+V (x i)) ∧ ∫ x, w x*f x^2 ≤ Ti f i := by
  let P (x : X) := ∑ A ∈ range 7, Ph A ‖x i-RR A‖
  let L (x : X) := ∑ A ∈ range 7, La A ‖x i-RR A‖
  let D (k) (x : X) := ∑ A ∈ range 7, ∑ n ∈ range 80, pc A n*dG (pa n) (RR A) k (x i)
  let E (k) (x : X) := ∑ A ∈ range 7, ∑ n ∈ range 80, pc A n*((4*pa n^2*(x i k-RR A k)^2-2*pa n)*G (pa n) (RR A) (x i))
  have p (x) : 0<P x := (okall F (x i)).1
  have p1 (x) := (p x).ne'
  --> p1 : ∀ (x : X), P x ≠ 0
  have p2 (x) := pow_ne_zero 2 (p1 x)
  --> p2 : ∀ (x : X), P x ^ 2 ≠ 0
  have cP : Continuous P := by unfold P Ph; /-> ⊢ Continuous fun x => ∑ A ∈ range 7, (1e-5 + ∑ n ∈ range 80, pc A n * Real.exp (-pa n * ‖x i - RR A‖ ^ 2)) -/ fun_prop
  have cL : Continuous L := by unfold L La; /-> ⊢ Continuous fun x => ∑ A ∈ range 7, ∑ n ∈ range 80, pc A n * (3 * pa n - 2 * pa n ^ 2 * ‖x i - RR A‖ ^ 2) * Real.exp (-pa n * ‖x i - RR A‖ ^ 2) -/ fun_prop
  have cD (k) : Continuous (D k) := by unfold D dG G; /-> ⊢ Continuous fun x => ∑ A ∈ range 7, ∑ n ∈ range 80, pc A n * (-2 * pa n * ((x i).ofLp k - (RR A).ofLp k) * Real.exp (-pa n * ‖x i - RR A‖ ^ 2)) -/ fun_prop
  have cE (k) : Continuous (E k) := by unfold E G; /-> ⊢ Continuous fun x => ∑ A ∈ range 7, ∑ n ∈ range 80, pc A n * ((4 * pa n ^ 2 * ((x i).ofLp k - (RR A).ofLp k) ^ 2 - 2 * pa n) * Real.exp (-pa n * ‖x i - RR A‖ ^ 2)) -/ fun_prop
  have a (k) : LD (ev i k) P (D k) := fun x => by
    --> k : Fin 3;  x : X  ⊢ HasDerivAt (fun t => P (x + t • ev i k)) (D k x) 0
    simp only [P,ev,Pi.add_apply,Pi.smul_apply,Pi.single_eq_same]
    --> ⊢ HasDerivAt (fun t => ∑ x_1 ∈ range 7, Ph x_1 ‖x i + t • EuclideanSpace.single k 1 - RR x_1‖) (D k x) 0
    exact HasDerivAt.fun_sum fun A _ => (HasDerivAt.fun_sum fun n _ => (gd1 _ _ _ _).const_mul _).const_add _
  have b (k) : LD (ev i k) (D k) (E k) := fun x => by
    --> k : Fin 3;  x : X  ⊢ HasDerivAt (fun t => D k (x + t • ev i k)) (E k x) 0
    simp only [D,ev,Pi.add_apply,Pi.smul_apply,Pi.single_eq_same]
    --> ⊢ HasDerivAt (fun t => ∑ x_1 ∈ range 7, ∑ x_2 ∈ range 80, pc x_1 x_2 * dG (pa x_2) (RR x_1) k (x i + t • EuclideanSpace.single k 1)) (E k x) 0
    exact HasDerivAt.fun_sum fun A _ => HasDerivAt.fun_sum fun n _ => (gd2 _ _ _ _).const_mul _
  refine ⟨fun x => 2*L x/P x,(cL.const_mul 2).div cP p1,fun x => ?_,?_⟩
  --> x : X  ⊢ en ≤ 0.499967 * (fun x => 2 * L x / P x) x + V (x i)
  · have : 0 ≤ 0.999934*L x+(V (x i)-en)*P x := (okall F (x i)).2
    apply le_of_mul_le_mul_right _ (p x)
    --> ⊢ en * P x ≤ (0.499967 * (fun x => 2 * L x / P x) x + V (x i)) * P x
    linarith [div_mul_cancel₀ (2*L x) (p1 x)]
  --> ⊢ ∫ (x : X), (fun x => 2 * L x / P x) x * f x ^ 2 ≤ Ti f i
  refine ric3 s c i (fun k x => D k x/P x) (fun k x => (E k x*P x-D k x*D k x)/P x^2) (fun k x => ((b k x).fun_div (a k x) (p1 _)).congr_deriv (by simp)) (fun k => ((cD k).div cP p1)) (fun k => by fun_prop (disch := assumption)) ((cL.const_mul 2).div cP p1) fun x => ?_
  --> x : X  ⊢ 2 * L x / P x ≤ ∑ k, (-((E k x * P x - D k x * D k x) / P x ^ 2) - (D k x / P x) ^ 2)
  have e : L x=(-1/2)*(E 0 x+E 1 x+E 2 x) := by
    simp only [L,La,E,← sum_add_distrib,mul_sum]
    refine sum_congr rfl fun A _ => sum_congr rfl fun n _ => ?_
    --> A : ℕ;  x✝¹ : A ∈ range 7;  n : ℕ;  x✝ : n ∈ range 80
    --> ⊢ pc A n * (3 * pa n - 2 * pa n ^ 2 * ‖x i - RR A‖ ^ 2) * Real.exp (-pa n * ‖x i - RR A‖ ^ 2) = -1 / 2 * (pc A n * ((4 * pa n ^ 2 * ((x i).ofLp 0 - (RR A).ofLp 0) ^ 2 - 2 * pa n) * G (pa n) (RR A) (x i)) + pc A n * ((4 * pa n ^ 2 * ((x i).ofLp 1 - (RR A).ofLp 1) ^ 2 - 2 * pa n) * G (pa n) (RR A) (x i)) + pc A n * ((4 * pa n ^ 2 * ((x i).ofLp 2 - (RR A).ofLp 2) ^ 2 - 2 * pa n) * G (pa n) (RR A) (x i)))
    simp only [G,nn,n2]; ring
  have := p1 x
  --> this : P x ≠ 0
  simp only [Pi.div_apply,e,Fin.sum_univ_three]; apply le_of_eq; field_simp; /-> ⊢ -((E 0 x + E 1 x + E 2 x) * P x) = -(E 0 x * P x - D 0 x ^ 2) - D 0 x ^ 2 + (-(E 1 x * P x - D 1 x ^ 2) - D 1 x ^ 2) + (-(E 2 x * P x - D 2 x ^ 2) - D 2 x ^ 2) -/ ring
lemma ons (F : Facts) {k} (q : k<KL+KS) (S : Finset ℕ) (x : X) (t : Fin 16 → ℝ) : ∑ i, (t i*∑ A ∈ S, U k A ‖x i-RR A‖-t i^2/2)-∑ A ∈ S, ∑ B ∈ S, se k A B ≤ ∑ i, ∑ j ∈ Iio i, t i*t j*G (mt k) (x j) (x i) := by
  obtain ⟨p,-,b⟩ := F.1 k q
  --> p : 0 < Numerics.mt k;  b : ∀ n < 6, 0 < mb k n
  have p2 : 0<2*mt k := by linarith
  have v := vp (add_pos p2 p2)
  --> v : 0 < vol (2 * Numerics.mt k + 2 * Numerics.mt k)
  let f (y) := ∑ i, t i*G (2*mt k) (x i) y
  let g (y) := ∑ A ∈ S, ∑ n ∈ range 6, mq k A n*G (mb k n) (RR A) y
  have h1 : HI (fun y => f y*f y/vol (2*mt k+2*mt k)) (∑ i, ∑ j, t i*t j*G (mt k) (x j) (x i)) := by
    simp only [f,sum_mul_sum,sum_div]
    --> ⊢ HI (fun y => ∑ x_1, ∑ i, t x_1 * G (2 * Numerics.mt k) (x x_1) y * (t i * G (2 * Numerics.mt k) (x i) y) / …) …
    refine .sum _ fun i _ => .sum _ fun j _ => (((g2 p2 p2 (x i) (x j)).mul (t i*t j)).div (vol (2*mt k+2*mt k))).cg (fun y => by ring) ?_
    --> i : Fin 16;  x✝¹ : i ∈ univ;  j : Fin 16;  x✝ : j ∈ univ
    --> ⊢ t i * t j * ov (2 * Numerics.mt k) (2 * Numerics.mt k) (‖x i - x j‖ ^ 2) / … = …
    rw [ov,G,show 2*mt k*(2*mt k)/(2*mt k+2*mt k)=mt k by field_simp; ring,div_eq_iff v.ne']; /-> ⊢ t i * t j * (… * Real.exp (-Numerics.mt k * ‖x i - x j‖ ^ 2)) = t i * t j * Real.exp (-Numerics.mt k * ‖x i - x j‖ ^ 2) * vol (2 * Numerics.mt k + 2 * Numerics.mt k) -/ ring
  have h2 : HI (fun y => f y*g y/vol (2*mt k+2*mt k)) (∑ i, t i*∑ A ∈ S, U k A ‖x i-RR A‖) := by
    simp only [f,sum_mul]; simp only [g,U,mul_sum,sum_div]
    --> ⊢ HI (fun y => ∑ x_1, ∑ x_2 ∈ S, ∑ i ∈ range 6, t x_1 * G (2 * Numerics.mt k) (x x_1) y * (mq k x_2 i * G (mb k i) (RR x_2) y) / …) (∑ i, ∑ x_1 ∈ S, ∑ i_1 ∈ range 6, t i * (uq k x_1 i_1 * Real.exp (-ue k i_1 * ‖x i - RR x_1‖ ^ 2)))
    exact .sum _ fun i _ => .sum _ fun A _ => .sum _ fun n m => (((g2 p2 (b n (mem_range.1 m)) (x i) (RR A)).mul (t i*mq k A n)).div (vol (2*mt k+2*mt k))).cg (fun y => by ring) (by unfold ov uq ue; /-> i : Fin 16;  x✝¹ : i ∈ univ;  A : ℕ;  x✝ : A ∈ S;  n : ℕ;  m : n ∈ range 6  ⊢ t i * mq k A n * (vol (2 * Numerics.mt k + mb k n) * Real.exp (-(2 * Numerics.mt k * mb k n / (2 * Numerics.mt k + mb k n)) * ‖x i - RR A‖ ^ 2)) / … = t i * (mq k A n * vol (2 * Numerics.mt k + mb k n) / vol (2 * Numerics.mt k + 2 * Numerics.mt k) * Real.exp (-(2 * Numerics.mt k * mb k n / (2 * Numerics.mt k + mb k n)) * ‖x i - RR A‖ ^ 2)) -/ ring)
  have h3 : HI (fun y => g y*g y/vol (2*mt k+2*mt k)/2) (∑ A ∈ S, ∑ B ∈ S, se k A B) := by
    simp only [g,se,sum_mul_sum,sum_div,dde]
    --> ⊢ HI (fun y => ∑ x ∈ S, ∑ x_1 ∈ S, ∑ x_2 ∈ range 6, ∑ i ∈ range 6, mq k x x_2 * G (mb k x_2) (RR x) y * (mq k x_1 i * G (mb k i) (RR x_1) y) / … / 2) (∑ x ∈ S, ∑ B ∈ S, ∑ x_1 ∈ range 6, ∑ i ∈ range 6, mq k x x_1 * mq k B i * ov (mb k x_1) (mb k i) (‖RR x - RR B‖ ^ 2) / vol (2 * Numerics.mt k + 2 * Numerics.mt k) / 2)
    exact .sum _ fun A _ => .sum _ fun B _ => .sum _ fun n u => .sum _ fun m w => ((((g2 (b n (mem_range.1 u)) (b m (mem_range.1 w)) (RR A) (RR B)).mul (mq k A n*mq k B m)).div (vol (2*mt k+2*mt k))).div 2).cg (fun y => by ring) rfl
  have := h2.le ((h1.div 2).add h3) fun y => by
    --> y : Space
    --> ⊢ f y * g y / vol (2 * Numerics.mt k + 2 * Numerics.mt k) ≤ f y * f y / vol (2 * Numerics.mt k + 2 * Numerics.mt k) / 2 + g y * g y / vol (2 * Numerics.mt k + 2 * Numerics.mt k) / 2
    generalize vol _=w at v ⊢
    --> w : ℝ;  v : 0 < w  ⊢ f y * g y / w ≤ f y * f y / w / 2 + g y * g y / w / 2
    field_simp; /-> ⊢ f y * g y * 2 ≤ f y ^ 2 + g y ^ 2 -/ nlinarith [sq_nonneg (f y-g y)]
  --> this : ∑ i, t i * ∑ A ∈ S, U k A ‖x i - RR A‖ ≤ (∑ i, ∑ j, t i * t j * G (Numerics.mt k) (x j) (x i)) / 2 + ∑ A ∈ S, ∑ B ∈ S, se k A B
  rw [tri (fun i j => t i*t j*G (mt k) (x j) (x i)) (fun i j => by rw [Gs]; ring)] at this
  --> this : … ≤ (2 * ∑ i, ∑ j < i, … + ∑ i, t i * t i * G (Numerics.mt k) (x i) (x i)) / 2 + ∑ A ∈ S, ∑ B ∈ S, se k A B
  have e (i) : t i*t i*G (mt k) (x i) (x i)=t i^2 := by simp [G,sq]
  simp only [e] at this
  --> this : … ≤ (… + ∑ x, t x ^ 2) / 2 + ∑ A ∈ S, ∑ B ∈ S, se k A B
  rw [sum_sub_distrib,← sum_div]; /-> ⊢ ∑ x_1, t x_1 * ∑ A ∈ S, U k A ‖x x_1 - RR A‖ - (∑ i, t i ^ 2) / 2 - ∑ A ∈ S, ∑ B ∈ S, se k A B ≤ … -/ linarith
lemma many (F : Facts) (x : X) : ∑ i, V (x i)-CC+NR-0.0012 ≤ pot cap cap x := by
  let W (k) := ∑ i, ∑ j ∈ Iio i, G (mt k) (x j) (x i)
  have a (k) (q : k<KL+KS) : ∑ i, ∑ A ∈ range 7, U k A ‖x i-RR A‖-(8+∑ A ∈ range 7, ∑ B ∈ range 7, se k A B) ≤ W k := by
    have := ons F q (range 7) x fun _ => 1
    --> this : ∑ i, (1 * ∑ A ∈ range 7, U k A ‖x i - RR A‖ - 1 ^ 2 / 2) - ∑ A ∈ range 7, ∑ B ∈ range 7, se k A B ≤ ∑ i, ∑ j < i, 1 * 1 * G (Numerics.mt k) (x j) (x i)
    norm_num at this; unfold W; /-> this : ∑ x_1, ∑ A ∈ range 7, U k A ‖x x_1 - RR A‖ ≤ ∑ x_1, ∑ x_2 < x_1, G (Numerics.mt k) (x x_2) (x x_1) + … + 8  ⊢ … ≤ ∑ i, ∑ j < i, G (Numerics.mt k) (x j) (x i) -/ linarith
  have b (k) (q : k<KL+KS) : ∑ i, ∑ A ∈ range 7, (if ‖x i-RR A‖<rad A then hub (U k A ‖x i-RR A‖) else 0)-∑ A ∈ range 7, se k A A ≤ W k := by
    let t (A i) := if ‖x i-RR A‖<rad A then max 0 (min 1 (U k A ‖x i-RR A‖)) else 0
    have t0 (A i) : 0 ≤ t A i := by unfold t; /-> ⊢ 0 ≤ if ‖x i - RR A‖ < rad A then max 0 (min 1 (U k A ‖x i - RR A‖)) else 0 -/ positivity
    have t1 (A i) : t A i ≤ 1 := by unfold t; /-> ⊢ (if ‖x i - RR A‖ < rad A then max 0 (min 1 (U k A ‖x i - RR A‖)) else 0) ≤ 1 -/ split_ifs <;> simp
    have t2 (i) : ∑ A ∈ range 7, t A i ≤ 1 := by
      by_cases! h : ∃ A ∈ range 7, ‖x i-RR A‖<rad A
      --> h : ∃ A ∈ range 7, ‖x i - RR A‖ < rad A
      · obtain ⟨A,m,h⟩ := h
        --> A : ℕ;  m : A ∈ range 7;  h : ‖x i - RR A‖ < rad A
        rw [sum_eq_single_of_mem A m]; /-> ⊢ t A i ≤ 1 -/ exact t1 _ _
        --> ⊢ ∀ b ∈ range 7, b ≠ A → t b i = 0
        refine fun B n e => if_neg fun l => ?_
        --> B : ℕ;  n : B ∈ range 7;  e : B ≠ A;  l : ‖x i - RR B‖ < rad B  ⊢ False
        have := (F.2.2.2.1 B (mem_range.1 n) A (mem_range.1 m)).resolve_left e
        --> this : rad B + rad A ≤ √(dd B A)
        rw [dde,Real.sqrt_sq (norm_nonneg _)] at this
        --> this : rad B + rad A ≤ ‖RR B - RR A‖
        have z := dist_triangle_left (RR B) (RR A) (x i)
        --> z : dist (RR B) (RR A) ≤ dist (x i) (RR B) + dist (x i) (RR A)
        simp only [dist_eq_norm] at z; /-> z : ‖RR B - RR A‖ ≤ ‖x i - RR B‖ + ‖x i - RR A‖ -/ linarith
      --> h : ∀ A ∈ range 7, rad A ≤ ‖x i - RR A‖
      · exact (sum_eq_zero fun A m => if_neg (h A m).not_gt).trans_le zero_le_one
    refine le_trans (le_of_eq ?_) ((sum_le_sum (s:=range 7) fun A _ => ons F q {A} x (t A)).trans ?_)
    --> ⊢ … = ∑ i ∈ range 7, (∑ i_1, (t i i_1 * ∑ A ∈ {i}, U k A ‖x i_1 - RR A‖ - t i i_1 ^ 2 / 2) - ∑ A ∈ {i}, ∑ B ∈ {i}, se k A B)
    · rw [sum_comm,← sum_sub_distrib]; simp only [sum_singleton]
      --> ⊢ ∑ x_1 ∈ range 7, ((∑ x_2, if ‖x x_2 - RR x_1‖ < rad x_1 then hub (U k x_1 ‖x x_2 - RR x_1‖) else 0) - se k x_1 x_1) = ∑ x_1 ∈ range 7, (∑ x_2, (t x_1 x_2 * U k x_1 ‖x x_2 - RR x_1‖ - t x_1 x_2 ^ 2 / 2) - se k x_1 x_1)
      refine sum_congr rfl fun A _ => congrArg (·-se k A A) (sum_congr rfl fun i _ => ?_)
      --> A : ℕ;  x✝¹ : A ∈ range 7;  i : Fin 16;  x✝ : i ∈ univ
      --> ⊢ (if ‖x i - RR A‖ < rad A then hub (U k A ‖x i - RR A‖) else 0) = t A i * U k A ‖x i - RR A‖ - t A i ^ 2 / 2
      unfold t; split_ifs; rfl; /-> h✝ : ¬‖x i - RR A‖ < rad A  ⊢ 0 = 0 * U k A ‖x i - RR A‖ - 0 ^ 2 / 2 -/ simp
    --> ⊢ ∑ i ∈ range 7, ∑ i_1, ∑ j < i_1, t i i_1 * t i j * G (Numerics.mt k) (x j) (x i_1) ≤ W k
    · rw [sum_comm]; refine sum_le_sum fun i _ => ?_
      --> i : Fin 16;  x✝ : i ∈ univ
      --> ⊢ ∑ x_1 ∈ range 7, ∑ j < i, t x_1 i * t x_1 j * G (Numerics.mt k) (x j) (x i) ≤ ∑ j < i, G (Numerics.mt k) (x j) (x i)
      rw [sum_comm]; refine sum_le_sum fun j _ => ?_
      --> j : Fin 16;  x✝ : j ∈ Iio i
      --> ⊢ ∑ x_1 ∈ range 7, t x_1 i * t x_1 j * G (Numerics.mt k) (x j) (x i) ≤ G (Numerics.mt k) (x j) (x i)
      rw [← sum_mul]
      --> ⊢ (∑ i_1 ∈ range 7, t i_1 i * t i_1 j) * G (Numerics.mt k) (x j) (x i) ≤ G (Numerics.mt k) (x j) (x i)
      exact mul_le_of_le_one_left (Real.exp_nonneg _) ((sum_le_sum fun A _ => mul_le_of_le_one_right (t0 _ _) (t1 _ _)).trans (t2 i))
  have a := sum_le_sum (s:=range KL) fun k q => have z : k<KL+KS := (by simp at q; omega); mul_le_mul_of_nonneg_left (a k z) (F.1 k z).2.1.le
  --> a : ∑ i ∈ range KL, mc i * (∑ i_1, ∑ A ∈ range 7, U i A ‖x i_1 - RR A‖ - (8 + ∑ A ∈ range 7, ∑ B ∈ range 7, se i A B)) ≤ ∑ i ∈ range KL, mc i * W i
  have b := sum_le_sum (s:=range KS) fun k q => have z : KL+k<KL+KS := (by simpa using q); mul_le_mul_of_nonneg_left (b _ z) (F.1 _ z).2.1.le
  --> b : ∑ i ∈ range KS, mc (KL + i) * ((∑ i_1, ∑ A ∈ range 7, if ‖x i_1 - RR A‖ < rad A then hub (U (KL + i) A ‖x i_1 - RR A‖) else 0) - ∑ A ∈ range 7, se (KL + i) A A) ≤ ∑ i ∈ range KS, mc (KL + i) * W (KL + i)
  have sw {ι : Type} (n) (c : ℕ → ℝ) (S : Fin 16 → Finset ι) (f : ℕ → Fin 16 → ι → ℝ) : ∑ k ∈ range n, c k*∑ i, ∑ j ∈ S i, f k i j=∑ i, ∑ j ∈ S i, ∑ k ∈ range n, c k*f k i j := by
    simp only [mul_sum]; rw [sum_comm]; /-> ⊢ ∑ y, ∑ x ∈ range n, ∑ i ∈ S y, c x * f x y i = ∑ i, ∑ j ∈ S i, ∑ k ∈ range n, c k * f k i j -/ exact sum_congr rfl fun _ _ => sum_comm
  simp only [mul_sub,sum_sub_distrib,W,sw,G] at a b
  --> a : ∑ i, ∑ j ∈ range 7, ∑ k ∈ range KL, mc k * U k j ‖x i - RR j‖ - ∑ x ∈ range KL, mc x * (8 + ∑ A ∈ range 7, ∑ B ∈ range 7, se x A B) ≤ ∑ i, ∑ j < i, ∑ k ∈ range KL, mc k * Real.exp (-Numerics.mt k * ‖x i - x j‖ ^ 2)
  --> b : (∑ i, ∑ j ∈ range 7, ∑ k ∈ range KS, mc (KL + k) * if ‖x i - RR j‖ < rad j then hub (U (KL + k) j ‖x i - RR j‖) else 0) - ∑ x ∈ range KS, mc (KL + x) * ∑ A ∈ range 7, se (KL + x) A A ≤ ∑ i, ∑ j < i, ∑ k ∈ range KS, mc (KL + k) * Real.exp (-Numerics.mt (KL + k) * ‖x i - x j‖ ^ 2)
  have c := sum_le_sum (s:=univ) fun i _ => sum_le_sum (s:=Iio i) fun j _ => (ker F _ (norm_nonneg (x i-x j))).1
  --> c : ∑ i, ∑ i_1 < i, wl ‖x i - x i_1‖ ≤ ∑ i, ∑ i_1 < i, (cap ‖x i - x i_1‖ + 1e-5)
  have e : ∑ i : Fin 16, ∑ j ∈ Iio i, (0.00001:ℝ)=0.0012 := by simp only [sum_const,Fin.card_Iio]; /-> ⊢ ∑ x, ↑x • 1e-5 = 12e-4 -/ norm_num [Fin.sum_univ_succ]
  simp only [wl,sum_range_add _ KL KS,sum_add_distrib,e] at c
  --> c : ∑ x_1, ∑ x_2 < x_1, ∑ k ∈ range KL, mc k * Real.exp (-Numerics.mt k * ‖x x_1 - x x_2‖ ^ 2) + ∑ x_1, ∑ x_2 < x_1, ∑ x_3 ∈ range KS, mc (KL + x_3) * Real.exp (-Numerics.mt (KL + x_3) * ‖x x_1 - x x_2‖ ^ 2) ≤ ∑ x_1, ∑ x_2 < x_1, cap ‖x x_1 - x x_2‖ + 12e-4
  simp only [V,Vs,CC,pot,sum_add_distrib,sum_sub_distrib]
  linarith only [a,b,c]
lemma lower (F : Facts) {f} (h : particles.IsState f) : LB ≤ particles.energy f := by
  obtain ⟨s,c,-,n⟩ := h
  --> s : ContDiff ℝ (↑⊤) f;  c : HasCompactSupport f;  n : ∫ (x : Fin 16 → Space), f x ^ 2 = 1
  choose w a b d using one F s c
  --> w : Fin 16 → X → ℝ;  a : ∀ (i : Fin 16), Continuous (w i)
  --> b : ∀ (i : Fin 16) (x : X), en ≤ 0.499967 * w i x + V (x i)
  --> d : ∀ (i : Fin 16), ∫ (x : X), w i x * f x ^ 2 ≤ Ti f i
  have := ((HI.of n one_pos).mul LB).le (((HI.sum univ fun i _ => hi (iw s c (a i))).mul 0.499967).add (hi (iw s c cpot))) fun x => by
    --> x : Fin 16 → Space  ⊢ LB * f x ^ 2 ≤ 0.499967 * ∑ i, w i x * f x ^ 2 + pot cap cap x * f x ^ 2
    rw [← sum_mul,← mul_assoc,← add_mul]; refine mul_le_mul_of_nonneg_right ?_ (sq_nonneg _)
    --> ⊢ LB ≤ 0.499967 * ∑ i, w i x + pot cap cap x
    have := sum_le_sum (s:=univ) fun i _ => b i x
    --> this : ∑ i, en ≤ ∑ i, (0.499967 * w i x + V (x i))
    simp [sum_add_distrib,← mul_sum] at this
    --> this : 16 * en ≤ 0.499967 * ∑ i, w i x + ∑ x_1, V (x x_1)
    unfold LB; /-> ⊢ 16 * en - CC + NR - 12e-4 ≤ 0.499967 * ∑ i, w i x + pot cap cap x -/ linarith [many F x]
  --> this : LB * 1 ≤ (0.499967 * ∑ i, ∫ (x : X), w i x * f x ^ 2) + ∫ (x : X), pot cap cap x * f x ^ 2
  linarith [(abs_le.1 (reg s c)).1,sum_le_sum (s:=univ) fun i _ => d i]
def Sy (f : X → ℝ) := ∀ (p : Equiv.Perm (Fin 16)) x, f (x ∘ p)=f x
def Lo (L : ℝ) := ∀ f, particles.IsState f → L ≤ particles.energy f
lemma up1 {L f} (h : Lo L) (s : Sm f) (c : HasCompactSupport f) (y : Sy f) (z : f 0≠0) : 0 ≤ ∫ x, (0.500033*kin f x+(pot cap cap x-L)*f x^2) := by
  have I : Integrable fun x => f x^2 := by simpa using iw s c (continuous_const (y:=1))
  have p : 0<∫ x, f x^2 := integral_pos_of_integrable_nonneg_nonzero (x:=0) (by have := s.continuous; fun_prop) I (fun x => sq_nonneg _) (pow_ne_zero 2 z)
  obtain ⟨a,a0,e⟩ : ∃ a : ℝ, 0<a ∧ a^2*∫ x, f x^2=1 := ⟨(√(∫ x, f x^2))⁻¹,by positivity,by rw [inv_pow,Real.sq_sqrt p.le,inv_mul_cancel₀ p.ne']⟩
  have s' : Sm fun x => a*f x := contDiff_const.mul s
  have c' : HasCompactSupport fun x => a*f x := c.mul_left
  have n : HI (fun x => (a*f x)^2) 1 := ((hi I).mul (a^2)).cg (fun x => by ring) e
  have l := h _ ⟨s',c',fun i j _ _ x => by rw [if_pos (by clear * -; revert i; decide)]; exact congrArg (a*·) (y _ x),n.2⟩
  --> l : L ≤ particles.energy fun x => a * f x
  have k (x) : kin (fun x => a*f x) x=a^2*kin f x := by
    have this (v) := (ld s' v x).unique ((ld s v x).const_mul a)
    --> this : ∀ (v : X), (fun x => (fderiv ℝ (fun x => a * f x) x) v) x = a * (fun x => (fderiv ℝ f x) v) x
    simp only [kin,this,mul_pow,mul_sum]
  have H := ((((hkin s' c').mul 0.500033).add (hi (iw s' c' cpot))).sub (n.mul L)).cg (g:=fun x => a^2*(0.500033*kin f x+(pot cap cap x-L)*f x^2)) (fun x => by rw [k]; ring) rfl
  --> H : HI (fun x => a ^ 2 * (0.500033 * kin f x + (pot cap cap x - L) * f x ^ 2)) ((0.500033 * ∑ i, Ti (fun x => a * f x) i + ∫ (x : X), pot cap cap x * (a * f x) ^ 2) - L * 1)
  refine nonneg_of_mul_nonneg_right (a:=a^2) ?_ (by positivity)
  --> ⊢ 0 ≤ a ^ 2 * ∫ (x : X), 0.500033 * kin f x + (pot cap cap x - L) * f x ^ 2
  rw [← integral_const_mul,H.2]; /-> ⊢ 0 ≤ (0.500033 * ∑ i, Ti (fun x => a * f x) i + ∫ (x : X), pot cap cap x * (a * f x) ^ 2) - L * 1 -/ linarith [(abs_le.1 (reg s' c')).2]
lemma cut : ∃ f, Sm f ∧ HasCompactSupport f ∧ Sy f ∧ f 0=1 := by
  let b : ContDiffBump (0:Space) := ⟨1,2,one_pos,one_lt_two⟩
  refine ⟨fun x => ∏ i, b (x i),contDiff_prod fun i _ => b.contDiff.comp (by fun_prop),?_,fun p x => Equiv.prod_comp p (fun i => b (x i)),prod_eq_one fun i _ => b.one_of_mem_closedBall (by simp [b])⟩
  --> ⊢ HasCompactSupport fun x => ∏ i, ↑b (x i)
  refine .intro (isCompact_univ_pi fun _ => b.hasCompactSupport) fun x h => ?_
  --> x : X;  h : x ∉ Set.univ.pi fun x => tsupport ↑b  ⊢ ∏ i, ↑b (x i) = 0
  rw [Set.mem_univ_pi,not_forall] at h
  --> h : ∃ x_1, x x_1 ∉ tsupport ↑b
  obtain ⟨i,h⟩ := h
  --> i : Fin 16;  h : x i ∉ tsupport ↑b
  exact prod_eq_zero (mem_univ i) (image_eq_zero_of_notMem_tsupport h)
lemma up2 {L f Q v} (h : Lo L) (s : Sm f) (y : Sy f) (z : f 0≠0) (I : Integrable fun x => f x^2) (q : HI Q v) (l : ∀ x, 0.500034*kin f x+(pot cap cap x-L)*f x^2 ≤ Q x) : 0 ≤ v := by
  obtain ⟨b,sb,cb,yb,b0⟩ := cut
  --> b : X → ℝ;  sb : Sm b;  cb : HasCompactSupport b;  yb : Sy b;  b0 : b 0 = 1
  obtain ⟨M,m⟩ := cb.exists_bound_of_continuous sb.continuous
  --> M : ℝ;  m : ∀ (x : X), ‖b x‖ ≤ M
  choose K k using fun v => (cb.fderiv_apply ℝ v).exists_bound_of_continuous (cd sb v)
  --> K : X → ℝ;  k : ∀ (v x : X), ‖(fderiv ℝ b x) v‖ ≤ K v
  have bc := sb.continuous
  --> bc : Continuous b
  have m2 (x) : ‖b x^2‖ ≤ M^2 := by rw [norm_pow]; gcongr; /-> ⊢ ‖b x‖ ≤ M -/ exact m x
  have J (t:ℝ) : Integrable fun x => b (t•x)^2*Q x := q.1.bdd_mul (Continuous.aestronglyMeasurable (by fun_prop)) (.of_forall fun x => m2 _)
  let C := ∑ i, ∑ j, K (ev i j)^2
  have ct : Continuous fun t:ℝ => ∫ x, b (t•x)^2*Q x := continuous_of_dominated (bound:=fun x => M^2*‖Q x‖) (fun t => (J t).1) (fun t => .of_forall fun x => by rw [norm_mul]; exact mul_le_mul_of_nonneg_right (m2 _) (norm_nonneg _)) (q.1.norm.const_mul _) (.of_forall fun x => by fun_prop)
  let g (t:ℝ) := (∫ x, b (t•x)^2*Q x)+1000000*t^2*C*∫ x, f x^2
  have cg : Continuous g := ct.add (by fun_prop)
  have pos (t) (p : 0<t) : 0 ≤ g t := by
    have s' : Sm fun x => b (t•x)*f x := (sb.comp (by fun_prop)).mul s
    have c' : HasCompactSupport fun x => b (t•x)*f x := (cb.comp_smul p.ne').mul_right
    refine (up1 h s' c' (fun p x => congrArg₂ (·*·) (yb p (t•x)) (y p x)) (by simpa [b0] using z)).trans ?_
    --> ⊢ ∫ (x : X), 0.500033 * kin (fun x => b (t • x) * f x) x + (pot cap cap x - L) * (b (t • x) * f x) ^ 2 ≤ g t
    refine (hi (((hkin s' c').mul 0.500033).add (hi (iw s' c' (w:=fun x => pot cap cap x-L) (cpot.sub continuous_const)))).1).le ((hi (J t)).add ((hi I).mul _)) fun x => ?_
    --> x : X  ⊢ … ≤ b (t • x) ^ 2 * Q x + 1000000 * t ^ 2 * C * f x ^ 2
    have d (v) : 0.500033*fderiv ℝ (fun x => b (t•x)*f x) x v^2 ≤ 0.500034*b (t•x)^2*fderiv ℝ f x v^2+1000000*t^2*f x^2*K v^2 := by
      have a : HasDerivAt (fun u:ℝ => b (t•(x+u•v))) (t*fderiv ℝ b (t•x) v) 0 :=
        HasDerivAt.congr_deriv (((sb.differentiable (by simp) (t•x)).hasFDerivAt.comp x ((hasFDerivAt_id (𝕜:=ℝ) x).const_smul t)).hasLineDerivAt v) (by simp)
      have e := (ld s' v x).unique (a.fun_mul (ld s v x))
      --> e : (fun x => (fderiv ℝ (fun x => b (t • x) * f x) x) v) x = t * (fderiv ℝ b (t • x)) v * f (x + 0 • v) + b (t • (x + 0 • v)) * (fun x => (fderiv ℝ f x) v) x
      simp only [zero_smul,add_zero] at e; rw [e]
      --> e : (fderiv ℝ (fun x => b (t • x) * f x) x) v = t * (fderiv ℝ b (t • x)) v * f x + b (t • x) * (fderiv ℝ f x) v
      --> ⊢ 0.500033 * (t * (fderiv ℝ b (t • x)) v * f x + b (t • x) * (fderiv ℝ f x) v) ^ 2 ≤ …
      have u := abs_le.1 (k v (t•x))
      --> u : -K v ≤ (fderiv ℝ b (t • x)) v ∧ (fderiv ℝ b (t • x)) v ≤ K v
      have u := mul_le_mul_of_nonneg_left (sq_le_sq' u.1 u.2) (sq_nonneg (t*f x))
      --> u : (t * f x) ^ 2 * (fderiv ℝ b (t • x)) v ^ 2 ≤ (t * f x) ^ 2 * K v ^ 2
      nlinarith only [u,sq_nonneg (500033*(t*fderiv ℝ b (t•x) v*f x)-b (t•x)*fderiv ℝ f x v),sq_nonneg (t*f x*K v)]
    have := sum_le_sum (s:=univ) fun i _ => sum_le_sum (s:=univ) fun j _ => d (ev i j)
    --> this : ∑ i, ∑ i_1, 0.500033 * (fderiv ℝ (fun x => b (t • x) * f x) x) (ev i i_1) ^ 2 ≤ ∑ i, ∑ i_1, (0.500034 * b (t • x) ^ 2 * (fderiv ℝ f x) (ev i i_1) ^ 2 + 1000000 * t ^ 2 * f x ^ 2 * K (ev i i_1) ^ 2)
    simp only [sum_add_distrib,← mul_sum] at this
    --> this : 0.500033 * ∑ i, ∑ i_1, … ≤ 0.500034 * b (t • x) ^ 2 * ∑ i, ∑ i_1, (fderiv ℝ f x) (ev i i_1) ^ 2 + 1000000 * t ^ 2 * f x ^ 2 * ∑ i, ∑ i_1, K (ev i i_1) ^ 2
    have u := mul_le_mul_of_nonneg_left (l x) (sq_nonneg (b (t•x)))
    --> u : b (t • x) ^ 2 * (0.500034 * kin f x + (pot cap cap x - L) * f x ^ 2) ≤ b (t • x) ^ 2 * Q x
    simp only [kin,C] at u ⊢; /-> u : b (t • x) ^ 2 * (0.500034 * ∑ i, ∑ k, (fderiv ℝ f x) (ev i k) ^ 2 + (pot cap cap x - L) * f x ^ 2) ≤ b (t • x) ^ 2 * Q x  ⊢ 0.500033 * ∑ i, ∑ k, (fderiv ℝ (fun x => b (t • x) * f x) x) (ev i k) ^ 2 + … ≤ b (t • x) ^ 2 * Q x + (1000000 * t ^ 2 * ∑ i, ∑ j, K (ev i j) ^ 2) * f x ^ 2 -/ linarith only [u,this]
  have : 0 ≤ g 0 := ge_of_tendsto (x:=𝓝[>] (0:ℝ)) cg.continuousWithinAt (eventually_nhdsWithin_of_forall pos)
  simpa [g,q.2,b0] using this
lemma HI.pm {f : X → ℝ} {v} (h : HI f v) (p : Equiv.Perm (Fin 16)) : HI (fun x : X => f (x ∘ p)) v := …  -- left out, as it's much like another proof
lemma pot2 (x) : pot cap cap x=(∑ i, ∑ j, if i=j then 0 else cap ‖x i-x j‖)/2-∑ i, ∑ A ∈ range 7, ZZ A*cap ‖x i-RR A‖+NR := by
  rw [tri _ (fun i j => by simp only [eq_comm,norm_sub_rev])]
  --> ⊢ pot cap cap x = ((2 * ∑ i, ∑ j < i, …) + ∑ i, if i = i then 0 else cap ‖x i - x i‖) / 2 - … + NR
  have this (i) : ∑ j ∈ Iio i, (if i=j then 0 else cap ‖x i-x j‖)=∑ j ∈ Iio i, cap ‖x i-x j‖ := sum_congr rfl fun j h => if_neg (mem_Iio.1 h).ne'
  simp [this,pot]
lemma poty : Sy (pot cap cap) := fun p x => by
  --> ⊢ pot cap cap (x ∘ ⇑p) = pot cap cap x
  rw [pot2,pot2]; congr 2
  --> ⊢ (∑ i, ∑ j, if i = j then 0 else cap ‖(x ∘ ⇑p) i - (x ∘ ⇑p) j‖) / 2 = (∑ i, ∑ j, if i = j then 0 else cap ‖x i - x j‖) / 2
  · congr 1; /-> ⊢ (∑ i, ∑ j, if i = j then 0 else cap ‖(x ∘ ⇑p) i - (x ∘ ⇑p) j‖) = ∑ i, ∑ j, if i = j then 0 else cap ‖x i - x j‖ -/ exact Fintype.sum_equiv p _ _ fun i => Fintype.sum_equiv p _ _ fun j => by simp
  --> ⊢ ∑ i, ∑ A ∈ range 7, ZZ A * cap ‖(x ∘ ⇑p) i - RR A‖ = ∑ i, ∑ A ∈ range 7, ZZ A * cap ‖x i - RR A‖
  · exact Fintype.sum_equiv p _ _ fun i => rfl
lemma up3 (ft : Fintype (Equiv.Perm (Fin 16))) {L f Q v} (h : Lo L) (s : Sm f) (z : ∀ x, 0<f x) (I : Integrable fun x => f x^2) (q : HI Q v) (l : ∀ x, 0.500034*kin f x+(pot cap cap x-L)*f x^2 ≤ Q x) : 0 ≤ v := by
  let S (x : X) := ∑ p : Equiv.Perm (Fin 16), f (x ∘ p)^2
  have P (x) : 0<S x := sum_pos (fun p _ => pow_pos (z _) 2) univ_nonempty
  have e (x) := Real.sq_sqrt (P x).le
  --> e : ∀ (x : X), √(S x) ^ 2 = S x
  have sm : Sm fun x => √(S x) := ContDiff.sqrt (ContDiff.sum fun p _ => (s.comp (contDiff_pi.2 fun i => contDiff_apply ℝ Space (p i))).pow 2) fun x => (P x).ne'
  have d (x i k) : fderiv ℝ (fun x => √(S x)) x (ev i k)^2 ≤ ∑ p : Equiv.Perm (Fin 16), fderiv ℝ f (x ∘ p) (ev (p.symm i) k)^2 := by
    have a : HasDerivAt (fun t:ℝ => S (x+t•ev i k)) (2*∑ p : Equiv.Perm (Fin 16), fderiv ℝ f (x ∘ p) (ev (p.symm i) k)*f (x ∘ p)) 0 := by
      rw [mul_sum]; refine HasDerivAt.fun_sum fun p _ => ?_
      --> p : Equiv.Perm (Fin 16);  x✝ : p ∈ univ
      --> ⊢ HasDerivAt (fun t => f ((x + t • ev i k) ∘ ⇑p) ^ 2) (2 * (… * f (x ∘ ⇑p))) 0
      have this (t:ℝ) : (x+t•ev i k) ∘ p=x ∘ p+t•ev (p.symm i) k := by funext j; /-> j : Fin 16  ⊢ ((x + t • ev i k) ∘ ⇑p) j = (x ∘ ⇑p + t • ev ((Equiv.symm p) i) k) j -/ simp [ev,Pi.single_apply,Equiv.eq_symm_apply]
      simp only [this]
      --> ⊢ HasDerivAt (fun t => f (x ∘ ⇑p + t • ev ((Equiv.symm p) i) k) ^ 2) … 0
      exact ((ld s _ _).fun_pow 2).congr_deriv (by simp; /-> ⊢ 2 * f (x ∘ ⇑p) * … = 2 * ((fderiv ℝ f (x ∘ ⇑p)) (ev ((Equiv.symm p) i) k) * f (x ∘ ⇑p)) -/ ring)
    have := (ld sm _ x).unique (a.sqrt (P _).ne')
    --> this : (fun x => (fderiv ℝ (fun x => √(S x)) x) (ev i k)) x = (2 * ∑ p, (fderiv ℝ f (x ∘ ⇑p)) (ev ((Equiv.symm p) i) k) * f (x ∘ ⇑p)) / (2 * √(S (x + 0 • ev i k)))
    simp only [zero_smul,add_zero] at this
    --> this : … = … / (2 * √(S x))
    rw [this,mul_div_mul_left _ _ two_ne_zero,div_pow,e,div_le_iff₀ (P x)]
    --> ⊢ (∑ p, … * f (x ∘ ⇑p)) ^ 2 ≤ (∑ p, (fderiv ℝ f (x ∘ ⇑p)) (ev ((Equiv.symm p) i) k) ^ 2) * S x
    exact sum_mul_sq_le_sq_mul_sq _ _ _
  have k (x) : kin (fun x => √(S x)) x ≤ ∑ p : Equiv.Perm (Fin 16), kin f (x ∘ p) := by
    refine (sum_le_sum fun i _ => (sum_le_sum fun k _ => d x i k).trans_eq sum_comm).trans_eq ?_
    --> ⊢ ∑ i, ∑ y, ∑ x_1, (fderiv ℝ f (x ∘ ⇑y)) (ev ((Equiv.symm y) i) x_1) ^ 2 = ∑ p, kin f (x ∘ ⇑p)
    rw [sum_comm]; /-> ⊢ ∑ y, ∑ x_1, ∑ x_2, (fderiv ℝ f (x ∘ ⇑y)) (ev ((Equiv.symm y) x_1) x_2) ^ 2 = ∑ p, kin f (x ∘ ⇑p) -/ exact sum_congr rfl fun p _ => Fintype.sum_equiv p.symm _ _ fun i => rfl
  have := up2 h sm (fun p x => congrArg Real.sqrt (Fintype.sum_equiv (Equiv.mulLeft p) _ _ fun r => rfl)) (Real.sqrt_pos.2 (P 0)).ne' (by simp only [e]; exact (HI.sum univ fun p _ => (hi I).pm p).1) (HI.sum univ fun p _ => q.pm p) fun x => by
    --> x : X  ⊢ 0.500034 * kin (fun x => √(S x)) x + (pot cap cap x - L) * √(S x) ^ 2 ≤ ∑ i, Q (x ∘ ⇑i)
    have := sum_le_sum (s:=univ) fun (p : Equiv.Perm (Fin 16)) _ => l (x ∘ p)
    --> this : ∑ i, (0.500034 * kin f (x ∘ ⇑i) + (pot cap cap (x ∘ ⇑i) - L) * f (x ∘ ⇑i) ^ 2) ≤ ∑ i, Q (x ∘ ⇑i)
    simp only [poty _ x,sum_add_distrib,← mul_sum] at this
    --> this : 0.500034 * ∑ i, kin f (x ∘ ⇑i) + (pot cap cap x - L) * ∑ i, f (x ∘ ⇑i) ^ 2 ≤ ∑ i, Q (x ∘ ⇑i)
    rw [e]; /-> ⊢ 0.500034 * kin (fun x => √(S x)) x + (pot cap cap x - L) * S x ≤ ∑ i, Q (x ∘ ⇑i) -/ exact le_trans (add_le_add (by linarith [k x]) le_rfl) this
  --> this : 0 ≤ ∑ i, v
  by_contra! n
  --> n : v < 0  ⊢ False
  exact this.not_gt (sum_neg (fun _ _ => n) univ_nonempty)
lemma hprod {f : Fin 16 → Space → ℝ} {v : Fin 16 → ℝ} (h : ∀ i, HI (f i) (v i)) : HI (fun x : X => ∏ i, f i (x i)) (∏ i, v i) := …  -- left out, as it's much like another proof
section
variable {r : Fin 16 → Space → ℝ} (n : ∀ i, HI (r i) 1)
include n
lemma m1 (i) {g : Space → ℝ} {v} (h : HI (fun y => g y*r i y) v) : HI (fun x : X => g (x i)*∏ l, r l (x l)) v := by
  refine (hprod (f:=fun l y => (if l=i then g y else 1)*r l y) (v:=fun l => if l=i then v else 1) fun l => ?_).cg (fun x => by rw [prod_mul_distrib]; simp) (by simp)
  --> l : Fin 16  ⊢ HI (fun y => (if l = i then g y else 1) * r l y) (if l = i then v else 1)
  by_cases e : l=i <;> simp [e,h,n]
lemma m2 {i j} (e : i≠j) (p : ∀ i y, 0 ≤ r i y) (c : ∀ i, Continuous (r i)) {t} (t0 : 0<t) : HI (fun x : X => G t (x i) (x j)*∏ l, r l (x l)) (∫ y, r i y*∫ z, r j z*G t y z) := by
  let μ (i) : Measure Space := volume.withDensity fun y => .ofReal (r i y)
  have ap (i) {s} (m : MeasurableSet s) : μ i s=.ofReal (∫ y in s, r i y) := by
    rw [ofReal_integral_eq_lintegral_ofReal (n i).1.restrict (.of_forall (p i))]; /-> ⊢ (μ i) s = ∫⁻ (x : Space) in s, ENNReal.ofReal (r i x) -/ exact withDensity_apply _ m
  have this (i) : IsProbabilityMeasure (μ i) := ⟨by rw [ap i .univ]; /-> e : i✝ ≠ j  ⊢ ENNReal.ofReal (∫ (y : Space) in Set.univ, r i y) = 1 -/ simp [(n i).2]⟩
  have P (x : X) : 0 ≤ ∏ l, r l (x l) := prod_nonneg fun l _ => p _ _
  have E : Measure.pi μ=volume.withDensity fun x : X => .ofReal (∏ l, r l (x l)) := Measure.pi_eq fun s m => by
    --> s : Fin 16 → Set Space;  m : ∀ (i : Fin 16), MeasurableSet (s i)
    --> ⊢ (volume.withDensity fun x => ENNReal.ofReal (∏ l, r l (x l))) (Set.univ.pi s) = ∏ i, (μ i) (s i)
    rw [withDensity_apply _ (.univ_pi m),← ofReal_integral_eq_lintegral_ofReal (hprod n).1.restrict (.of_forall P),volume_pi,Measure.restrict_pi_pi,integral_fintype_prod_eq_prod,ENNReal.ofReal_prod_of_nonneg fun i _ => integral_nonneg (p i)]
    --> ⊢ ∏ i, ENNReal.ofReal (∫ (x : Space) in s i, r i x ∂volume) = ∏ i, (μ i) (s i)
    exact prod_congr rfl fun i _ => (ap i (m i)).symm
  have W {α : Type} [MeasureSpace α] {r : α → ℝ} (m : Measurable r) (p : ∀ x, 0 ≤ r x) (g : α → ℝ) : ∫ x, g x ∂volume.withDensity (fun x => .ofReal (r x))=∫ x, r x*g x := by
    rw [integral_withDensity_eq_integral_toReal_smul m.ennreal_ofReal (by simp)]; /-> ⊢ ∫ (x : α), (ENNReal.ofReal (r x)).toReal • g x = ∫ (x : α), r x * g x -/ simp [p]
  have b (y z) : ‖G t y z‖ ≤ 1 := by simpa [G] using exm t0 le_rfl (norm_nonneg (z-y))
  refine ⟨(hprod n).1.bdd_mul (Continuous.aestronglyMeasurable (by unfold G; fun_prop)) (.of_forall fun x => b _ _),?_⟩
  --> ⊢ ∫ (x : X), … x = ∫ (y : Space), …
  have M := ((ProbabilityTheory.iIndepFun_pi (μ:=μ) (X:=fun _ y => y) fun _ => aemeasurable_id).indepFun e).map_prod_eq_prod_map_map (measurable_pi_apply i).aemeasurable (measurable_pi_apply j).aemeasurable
  --> M : Measure.map (fun ω => (ω i, ω j)) (Measure.pi μ) = (Measure.map (fun f => f i) (Measure.pi μ)).prod (Measure.map (fun f => f j) (Measure.pi μ))
  have ee (i) : (Measure.pi μ).map (fun x => x i)=μ i := (measurePreserving_eval μ i).map_eq
  rw [ee,ee] at M
  --> M : Measure.map (fun ω => (ω i, ω j)) (Measure.pi μ) = (μ i).prod (μ j)
  have cG : Continuous fun z : Space × Space => G t z.1 z.2 := by unfold G; /-> ⊢ Continuous fun z => Real.exp (-t * ‖z.2 - z.1‖ ^ 2) -/ fun_prop
  have H := integral_prod (μ:=μ i) (ν:=μ j) _ (Integrable.of_bound cG.aestronglyMeasurable 1 (.of_forall fun z => b _ _))
  --> H : ∫ (z : Space × Space), G t z.1 z.2 ∂(μ i).prod (μ j) = ∫ (x : Space), ∫ (y : Space), G t (x, y).1 (x, y).2 ∂μ j ∂μ i
  rw [← M,integral_map (Measurable.aemeasurable (by fun_prop)) cG.aestronglyMeasurable,E,W (Continuous.measurable (by fun_prop)) P] at H
  --> H : ∫ (x : X), (∏ l, r l (x l)) * G t (x i, x j).1 (x i, x j).2 = …
  simp only [μ,W (c _).measurable (p _)] at H
  --> H : ∫ (x : X), (∏ l, r l (x l)) * G t (x i) (x j) = ∫ (x : Space), r i x * ∫ (x_1 : Space), r j x_1 * G t x x_1
  rw [← H]; /-> ⊢ ∫ (x : X), (fun x => G t (x i) (x j) * ∏ l, r l (x l)) x = ∫ (x : X), (∏ l, r l (x l)) * G t (x i) (x j) -/ simp only [mul_comm]
end
def GP (a:ℕ) : Space := !₂[gp a 0,gp a 1,gp a 2]
def CP (a b:ℕ) : Space := !₂[cp a b 0,cp a b 1,cp a b 2]
def orb (i y) := ∑ a ∈ range ng, gc i a*G (ga a) (GP a) y
def dor (i k y) := ∑ a ∈ range ng, gc i a*dG (ga a) (GP a) k y
lemma gde (a b) : gd a b=‖GP a-GP b‖^2 := by rw [nn]; /-> ⊢ gd a b = n2 ((GP a).ofLp 0 - (GP b).ofLp 0) ((GP a).ofLp 1 - (GP b).ofLp 1) ((GP a).ofLp 2 - (GP b).ofLp 2) -/ rfl
lemma rot (s t u : Finset ℕ) (f : ℕ → ℕ → ℕ → ℝ) : ∑ k ∈ s, ∑ a ∈ t, ∑ b ∈ u, f k a b=∑ a ∈ t, ∑ b ∈ u, ∑ k ∈ s, f k a b := by rw [sum_comm]; exact sum_congr rfl fun _ _ => sum_comm
lemma jte (a b c d) : jt a b c d=j0 a b c d := by
  have s (a b k) : cp a b k=cp b a k := by simp only [cp,add_comm]
  rw [jt,j1,if_pos ⟨min_le_max,min_le_max⟩]
  --> ⊢ j0 (max a b) (min a b) (max c d) (min c d) = j0 a b c d
  rcases le_total a b with h|h <;> rcases le_total c d with k|k <;>
    simp only [max_eq_left,max_eq_right,min_eq_left,min_eq_right,h,k,j0,s b a,s d c,add_comm (ga b) (ga a),add_comm (ga d) (ga c)]
lemma upper (F : Facts) {L} (h : Lo L) : L ≤ UB := by
  obtain ⟨-,u,-,-,⟨n0,g⟩,-,-,-,-,-,-,N,-⟩ := id F
  --> u : ∀ k < 80, 0 < ut k ∧ 0 < uc k;  n0 : 0 < ng;  g : ∀ a < ng, 0 < ga a ∧ ∀ i < 16, 0 < gc i a
  --> N : ∀ i < 16, 0 < nm i
  have A {a} (q : a ∈ range ng) := (g a (mem_range.1 q)).1
  --> A : ∀ {a : ℕ}, a ∈ range ng → 0 < ga a
  have T {k n} (q : k ∈ range n) (l : n ≤ 80) := (u k ((mem_range.1 q).trans_le l)).1
  --> T : ∀ {k n : ℕ}, k ∈ range n → n ≤ 80 → 0 < ut k
  have np (i : Fin 16) := N i i.2
  --> np : ∀ (i : Fin 16), 0 < nm ↑i
  have op (i : Fin 16) (y) : 0<orb i y := sum_pos (fun a q => mul_pos ((g a (mem_range.1 q)).2 i i.2) (Real.exp_pos _)) ⟨0,mem_range.2 n0⟩
  have o2 (i y) : orb i y^2=∑ a ∈ range ng, ∑ b ∈ range ng, dm i a b*G (ga a+ga b) (CP a b) y := by
    rw [sq,orb,sum_mul_sum]; refine sum_congr rfl fun a p => sum_congr rfl fun b q => ?_
    --> a : ℕ;  p : a ∈ range ng;  b : ℕ;  q : b ∈ range ng
    --> ⊢ gc i a * G (ga a) (GP a) y * (gc i b * G (ga b) (GP b) y) = dm i a b * G (ga a + ga b) (CP a b) y
    have : cen (ga a) (ga b) (GP a) (GP b)=CP a b := by ext k; /-> k : Fin 3  ⊢ (cen (ga a) (ga b) (GP a) (GP b)).ofLp k = (CP a b).ofLp k -/ fin_cases k <;> simp [cen,GP,CP,cp] <;> ring
    rw [mul_mul_mul_comm,gg (A p) (A q),this,dm,gde]; /-> ⊢ gc i a * gc i b * (Real.exp (-(ga a * ga b / (ga a + ga b)) * ‖GP a - GP b‖ ^ 2) * G (ga a + ga b) (CP a b) y) = gc i a * gc i b * Real.exp (-(ga a * ga b / (ga a + ga b)) * ‖GP a - GP b‖ ^ 2) * G (ga a + ga b) (CP a b) y -/ ring
  have og (i) {t} (p : 0<t) (R) : HI (fun y => orb i y^2*G t R y) (∑ a ∈ range ng, ∑ b ∈ range ng, dm i a b*ov (ga a+ga b) t (‖CP a b-R‖^2)) := by
    simp only [o2,sum_mul,mul_assoc]
    --> ⊢ HI (fun y => ∑ x ∈ range ng, ∑ x_1 ∈ range ng, dm i x x_1 * (G (ga x + ga x_1) (CP x x_1) y * G t R y)) …
    exact .sum _ fun a q => .sum _ fun b w => (g2 (add_pos (A q) (A w)) p _ _).mul _
  let r (i : Fin 16) (y) := orb i y^2/nm i
  have n (i) : HI (r i) 1 := ((HI.sum _ fun a q => HI.sum _ fun b w => (g1 (add_pos (A q) (A w)) (CP a b)).mul (dm i a b)).div (nm i)).cg (fun y => by simp only [r,o2]) (div_self (np i).ne')
  let f (x : X) := ∏ i : Fin 16, orb i (x i)/√(nm i)
  have f2 (x) : f x^2=∏ i, r i (x i) := by simp only [f,r,← prod_pow,div_pow,Real.sq_sqrt (np _).le]
  have s : Sm f := contDiff_prod fun i _ => ContDiff.div_const (ContDiff.sum fun a _ => contDiff_const.mul (contDiff_const.mul (ContDiff.norm_sq ℝ (by fun_prop))).exp) _
  have H0 : HI (fun x => f x^2) 1 := (hprod n).cg (fun x => (f2 x).symm) (by simp)
  have d (x i k) : fderiv ℝ f x (ev i k)=dor i k (x i)/orb i (x i)*f x := by
    have e (t:ℝ) : f (x+t•ev i k)=orb i (x i+t•EuclideanSpace.single k 1)/orb i (x i)*f x := by
      simp only [f,Fin.prod_univ_succAbove _ i,ev,Pi.add_apply,Pi.smul_apply,Pi.single_eq_same,Pi.single_eq_of_ne (Fin.succAbove_ne i _),smul_zero,add_zero]
      --> ⊢ … / √(nm ↑i) * ∏ x_1, orb (↑(i.succAbove x_1)) (x (i.succAbove x_1)) / √(nm ↑(i.succAbove x_1)) = orb (↑i) (x i + t • EuclideanSpace.single k 1) / orb (↑i) (x i) * (orb (↑i) (x i) / √(nm ↑i) * ∏ x_1, orb (↑(i.succAbove x_1)) (x (i.succAbove x_1)) / √(nm ↑(i.succAbove x_1)))
      rw [← mul_assoc,div_mul_div_cancel₀ (op i _).ne']
    refine (ld s _ x).unique ?_
    --> ⊢ HasDerivAt (fun t => f (x + t • ev i k)) (dor (↑i) k (x i) / orb (↑i) (x i) * f x) 0
    simp only [e]
    --> ⊢ HasDerivAt (fun t => orb (↑i) (x i + t • EuclideanSpace.single k 1) / orb (↑i) (x i) * f x) … 0
    exact ((HasDerivAt.fun_sum fun a _ => (gd1 _ _ _ _).const_mul _).div_const _).mul_const _
  have H1 : HI (kin f) (2*∑ i : Fin 16, ke i/nm i) := by
    rw [mul_sum]; refine HI.sum _ fun i _ => ?_
    --> i : Fin 16;  x✝ : i ∈ univ  ⊢ HI (fun x => ∑ k, (fderiv ℝ f x) (ev i k) ^ 2) (2 * (ke ↑i / nm ↑i))
    have a : HI (fun y => ∑ k, dor i k y^2) (2*ke i) := by
      simp only [Fin.sum_univ_three,sq,dor,sum_mul_sum,← sum_add_distrib]; simp only [ke,mul_sum]
      --> ⊢ HI (fun y => ∑ x ∈ range ng, ∑ x_1 ∈ range ng, (gc (↑i) x * dG (ga x) (GP x) 0 y * (gc (↑i) x_1 * dG (ga x_1) (GP x_1) 0 y) + gc (↑i) x * dG (ga x) (GP x) 1 y * (gc (↑i) x_1 * dG (ga x_1) (GP x_1) 1 y) + gc (↑i) x * dG (ga x) (GP x) 2 y * (gc (↑i) x_1 * dG (ga x_1) (GP x_1) 2 y))) (∑ x ∈ range ng, ∑ i_1 ∈ range ng, 2 * (gc (↑i) x * gc (↑i) i_1 * kg (ga x) (ga i_1) (gd x i_1)))
      exact .sum _ fun a q => .sum _ fun b w => ((gk (A q) (A w) (GP a) (GP b)).mul (gc i a*gc i b)).cg (fun y => by rw [Fin.sum_univ_three]; ring) (by rw [gde]; /-> a : ℕ;  q : a ∈ range ng;  b : ℕ;  w : b ∈ range ng  ⊢ gc (↑i) a * gc (↑i) b * (2 * kg (ga a) (ga b) (‖GP a - GP b‖ ^ 2)) = 2 * (gc (↑i) a * gc (↑i) b * kg (ga a) (ga b) (‖GP a - GP b‖ ^ 2)) -/ ring)
    exact (m1 n i (g:=fun y => (∑ k, dor i k y^2)/orb i y^2) ((a.div (nm i)).cg (fun y => (div_mul_div_cancel₀ (pow_pos (op i y) 2).ne').symm) rfl)).cg (fun x => by simp only [d,mul_pow,div_pow,f2,sum_div,sum_mul]) (by ring)
  have H2 (i : Fin 16) (B) : HI (fun x : X => wa ‖x i-RR B‖*f x^2) (att i B/nm i) := by
    simp only [f2]; refine m1 n i (g:=fun y => wa ‖y-RR B‖) ?_
    --> ⊢ HI (fun y => wa ‖y - RR B‖ * r i y) (att (↑i) B / nm ↑i)
    refine ((HI.sum (range 70) fun k q => (og i (T q (by omega)) (RR B)).mul (uc k)).div (nm i)).cg (fun y => ?_) (congrArg (·/nm i) ?_)
    --> y : Space
    --> ⊢ (∑ i_1 ∈ range 70, uc i_1 * (orb (↑i) y ^ 2 * G (ut i_1) (RR B) y)) / nm ↑i = wa ‖y - RR B‖ * r i y
    · simp only [wa,r,G,sum_mul,sum_div]; /-> ⊢ ∑ i_1 ∈ range 70, uc i_1 * (orb (↑i) y ^ 2 * Real.exp (-ut i_1 * ‖y - RR B‖ ^ 2)) / nm ↑i = ∑ i_1 ∈ range 70, uc i_1 * Real.exp (-ut i_1 * ‖y - RR B‖ ^ 2) * (orb (↑i) y ^ 2 / nm ↑i) -/ exact sum_congr rfl fun _ _ => by ring
    --> ⊢ ∑ i_1 ∈ range 70, uc i_1 * ∑ a ∈ range ng, ∑ b ∈ range ng, dm (↑i) a b * ov (ga a + ga b) (ut i_1) (‖CP a b - RR B‖ ^ 2) = att (↑i) B
    · simp only [att,mul_sum,nn]; rw [rot]
      --> ⊢ ∑ a ∈ range ng, ∑ b ∈ range ng, ∑ k ∈ range 70, uc k * (dm (↑i) a b * ov (ga a + ga b) (ut k) (n2 ((CP a b).ofLp 0 - (RR B).ofLp 0) ((CP a b).ofLp 1 - (RR B).ofLp 1) ((CP a b).ofLp 2 - (RR B).ofLp 2))) = ∑ x ∈ range ng, ∑ x_1 ∈ range ng, ∑ i_1 ∈ range 70, dm (↑i) x x_1 * (uc i_1 * ov (ga x + ga x_1) (ut i_1) (n2 (cp x x_1 0 - R0 B) (cp x x_1 1 - R1 B) (cp x x_1 2 - R2 B)))
      exact sum_congr rfl fun _ _ => sum_congr rfl fun _ _ => sum_congr rfl fun _ _ => mul_left_comm _ _ _
  have H3 (i j : Fin 16) : HI (fun x : X => (if i=j then 0 else wu ‖x i-x j‖)*f x^2) (if i=j then 0 else rep i j/(nm i*nm j)) := by
    by_cases e : i=j
    --> e : i = j
    · simp [e,HI]
    --> e : ¬i = j
    simp only [if_neg e]
    --> ⊢ HI (fun x => wu ‖x i - x j‖ * f x ^ 2) (rep ↑i ↑j / (nm ↑i * nm ↑j))
    have a {t} (p : 0<t) : HI (fun x : X => G t (x j) (x i)*f x^2) ((∑ c ∈ range ng, ∑ d ∈ range ng, dm j c d*vol (ga c+ga d+t)*∑ a ∈ range ng, ∑ b ∈ range ng, dm i a b*ov (ga a+ga b) ((ga c+ga d)*t/(ga c+ga d+t)) (‖CP a b-CP c d‖^2))/(nm i*nm j)) := by
      refine (m2 n e (fun i y => div_nonneg (sq_nonneg _) (np i).le) (fun i => by unfold r orb G; fun_prop) p).cg (fun x => by rw [f2,Gs]) ?_
      --> ⊢ ∫ (y : Space), r i y * ∫ (z : Space), r j z * G t y z = … / (nm ↑i * nm ↑j)
      refine (((HI.sum (range ng) fun c q => HI.sum (range ng) fun d w => (og i (t:=(ga c+ga d)*t/(ga c+ga d+t)) (by have := A q; have := A w; positivity) (CP c d)).mul (dm j c d*vol (ga c+ga d+t))).div (nm i*nm j)).cg (fun y => ?_) rfl).2
      --> y : Space
      --> ⊢ (∑ i_1 ∈ range ng, ∑ i_2 ∈ range ng, dm (↑j) i_1 i_2 * vol (ga i_1 + ga i_2 + t) * (orb (↑i) y ^ 2 * G ((ga i_1 + ga i_2) * t / (ga i_1 + ga i_2 + t)) (CP i_1 i_2) y)) / (nm ↑i * nm ↑j) = …
      simp only [r,div_mul_eq_mul_div,integral_div,(og j p y).2]
      --> ⊢ … = orb (↑i) y ^ 2 * ((∑ a ∈ range ng, ∑ b ∈ range ng, dm (↑j) a b * ov (ga a + ga b) t (‖CP a b - y‖ ^ 2)) / nm ↑j) / nm ↑i
      simp only [sum_div,mul_sum]
      --> ⊢ ∑ x ∈ range ng, ∑ i_1 ∈ range ng, dm (↑j) x i_1 * vol (ga x + ga i_1 + t) * (orb (↑i) y ^ 2 * G ((ga x + ga i_1) * t / (ga x + ga i_1 + t)) (CP x i_1) y) / (nm ↑i * nm ↑j) = ∑ x ∈ range ng, ∑ i_1 ∈ range ng, orb (↑i) y ^ 2 * (dm (↑j) x i_1 * ov (ga x + ga i_1) t (‖CP x i_1 - y‖ ^ 2) / nm ↑j) / nm ↑i
      exact sum_congr rfl fun _ _ => sum_congr rfl fun _ _ => by rw [Gs,G,ov]; /-> x✝³ : ℕ;  x✝² : x✝³ ∈ range ng;  x✝¹ : ℕ;  x✝ : x✝¹ ∈ range ng  ⊢ dm (↑j) x✝³ x✝¹ * vol (ga x✝³ + ga x✝¹ + t) * (orb (↑i) y ^ 2 * Real.exp (-((ga x✝³ + ga x✝¹) * t / (ga x✝³ + ga x✝¹ + t)) * ‖CP x✝³ x✝¹ - y‖ ^ 2)) / (nm ↑i * nm ↑j) = orb (↑i) y ^ 2 * (dm (↑j) x✝³ x✝¹ * (vol (ga x✝³ + ga x✝¹ + t) * Real.exp (-((ga x✝³ + ga x✝¹) * t / (ga x✝³ + ga x✝¹ + t)) * ‖CP x✝³ x✝¹ - y‖ ^ 2)) / nm ↑j) / nm ↑i -/ ring
    refine (HI.sum (range 80) fun k q => (a (T q le_rfl)).mul (uc k)).cg (fun x => by simp only [wu,G,sum_mul,mul_assoc]) ?_
    --> ⊢ ∑ i_1 ∈ range 80, uc i_1 * ((∑ c ∈ range ng, ∑ d ∈ range ng, dm (↑j) c d * vol (ga c + ga d + ut i_1) * ∑ a ∈ range ng, ∑ b ∈ range ng, dm (↑i) a b * ov (ga a + ga b) ((ga c + ga d) * ut i_1 / (ga c + ga d + ut i_1)) (‖CP a b - CP c d‖ ^ 2)) / (nm ↑i * nm ↑j)) = rep ↑i ↑j / (nm ↑i * nm ↑j)
    simp only [← mul_div_assoc,← sum_div]; refine congrArg (·/(nm i*nm j)) ?_
    --> ⊢ ∑ i_1 ∈ range 80, uc i_1 * ∑ c ∈ range ng, … = rep ↑i ↑j
    simp only [rep,jte,j0,jg,mul_sum]
    rw [sum_congr rfl fun k _ => (sum_congr rfl fun c _ => rot _ _ _ _).trans (rot _ _ _ _),rot]
    refine sum_congr rfl fun a _ => sum_congr rfl fun b _ => ?_
    --> a : ℕ;  x✝¹ : a ∈ range ng;  b : ℕ;  x✝ : b ∈ range ng  ⊢ (long)
    rw [rot]; refine sum_congr rfl fun c _ => sum_congr rfl fun d _ => sum_congr rfl fun k _ => ?_
    --> c : ℕ;  x✝² : c ∈ range ng;  d : ℕ;  x✝¹ : d ∈ range ng;  k : ℕ;  x✝ : k ∈ range 80
    --> ⊢ uc k * (dm (↑j) c d * vol (ga c + ga d + ut k) * (dm (↑i) a b * ov (ga a + ga b) ((ga c + ga d) * ut k / (ga c + ga d + ut k)) (‖CP a b - CP c d‖ ^ 2))) = dm (↑i) a b * (dm (↑j) c d * (uc k * vol (ga c + ga d + ut k) * ov (ga a + ga b) ((ga c + ga d) * ut k / (ga c + ga d + ut k)) (n2 (cp a b 0 - cp c d 0) (cp a b 1 - cp c d 1) (cp a b 2 - cp c d 2))))
    rw [nn]; simp [CP]; /-> ⊢ uc k * (… * (dm (↑i) a b * …)) = dm (↑i) a b * (dm (↑j) c d * (uc k * vol (ga c + ga d + ut k) * ov (ga a + ga b) ((ga c + ga d) * ut k / (ga c + ga d + ut k)) (n2 (cp a b 0 - cp c d 0) (cp a b 1 - cp c d 1) (cp a b 2 - cp c d 2)))) -/ ring
  have := up3 inferInstance h s (fun x => prod_pos fun i _ => div_pos (op i _) (Real.sqrt_pos.2 (np i))) H0.1 ((H1.mul 0.500034).add ((((HI.sum univ fun i _ => HI.sum univ fun j _ => H3 i j).mul 0.50003).sub (HI.sum univ fun i _ => HI.sum (range 7) fun B _ => (H2 i B).mul (ZZ B))).add (H0.mul (NR+0.004-L)))) fun x => by
    --> x : X
    --> ⊢ 0.500034 * kin f x + (pot cap cap x - L) * f x ^ 2 ≤ 0.500034 * kin f x + (0.50003 * ∑ i, ∑ i_1, (if i = i_1 then 0 else wu ‖x i - x i_1‖) * f x ^ 2 - ∑ i, ∑ i_1 ∈ range 7, ZZ i_1 * (wa ‖x i - RR i_1‖ * f x ^ 2) + (NR + 4e-3 - L) * f x ^ 2)
    simp only [← mul_assoc,← sum_mul,← sub_mul,← add_mul]
    --> ⊢ … ≤ 0.500034 * kin f x + ((0.50003 * ∑ i, ∑ i_1, if i = i_1 then 0 else wu ‖x i - x i_1‖) - ∑ i, ∑ i_1 ∈ range 7, ZZ i_1 * wa ‖x i - RR i_1‖ + (NR + 4e-3 - L)) * f x ^ 2
    refine add_le_add le_rfl (mul_le_mul_of_nonneg_right ?_ (sq_nonneg _))
    --> ⊢ pot cap cap x - L ≤ … + (NR + 4e-3 - L)
    have a (i j) : (if i=j then 0 else cap ‖x i-x j‖) ≤ 1.00006*(if i=j then 0 else wu ‖x i-x j‖)+0.00001 := by
      split_ifs; norm_num; /-> h✝ : ¬i = j  ⊢ cap ‖x i - x j‖ ≤ 1.00006 * wu ‖x i - x j‖ + 1e-5 -/ exact (ker F _ (norm_nonneg _)).2.2
    have a := sum_le_sum (s:=univ) fun i _ => sum_le_sum (s:=univ) fun j _ => a i j
    --> a : (∑ i, ∑ i_1, if i = i_1 then 0 else cap ‖x i - x i_1‖) ≤ ∑ i, ∑ i_1, ((1.00006 * if i = i_1 then 0 else wu ‖x i - x i_1‖) + 1e-5)
    have b := sum_le_sum (s:=univ) fun i _ => sum_le_sum (s:=range 7) fun B _ => mul_le_mul_of_nonneg_left (ker F _ (norm_nonneg (x i-RR B))).2.1 (Z0 B)
    --> b : ∑ i, ∑ i_1 ∈ range 7, ZZ i_1 * wa ‖x i - RR i_1‖ ≤ ∑ i, ∑ i_1 ∈ range 7, ZZ i_1 * (cap ‖x i - RR i_1‖ + 1e-5)
    simp only [sum_add_distrib,← mul_sum,sum_const,card_univ,Fintype.card_fin,nsmul_eq_mul,Nat.cast_ofNat] at a
    --> a : … ≤ (1.00006 * ∑ i, ∑ i_1, …) + 16 * (16 * 1e-5)
    simp only [mul_add,sum_add_distrib,← sum_mul,show ∑ A ∈ range 7, ZZ A=17 by norm_num [sum_range_succ,ZZ],sum_const,card_univ,Fintype.card_fin,nsmul_eq_mul,Nat.cast_ofNat] at b
    --> b : … ≤ ∑ x_1, ∑ x_2 ∈ range 7, ZZ x_2 * cap ‖x x_1 - RR x_2‖ + 16 * 17 * 1e-5
    rw [pot2]; /-> ⊢ (∑ i, ∑ j, if i = j then 0 else cap ‖x i - x j‖) / 2 - ∑ i, ∑ A ∈ range 7, ZZ A * cap ‖x i - RR A‖ + NR - L ≤ … -/ linarith only [a,b]
  --> this : 0 ≤ 0.500034 * (2 * ∑ i, ke ↑i / nm ↑i) + ((0.50003 * ∑ i, ∑ i_1, if i = i_1 then 0 else rep ↑i ↑i_1 / (nm ↑i * nm ↑i_1)) - ∑ i, ∑ i_1 ∈ range 7, ZZ i_1 * (att (↑i) i_1 / nm ↑i) + (NR + 4e-3 - L) * 1)
  simp only [UB,sum_range (n:=16),Fin.val_inj]; /-> ⊢ L ≤ 1.000068 * ∑ i, ke ↑i / nm ↑i + ((0.50003 * ∑ x, ∑ x_1, if x = x_1 then 0 else rep ↑x ↑x_1 / (nm ↑x * nm ↑x_1)) - ∑ i, ∑ A ∈ range 7, ZZ A * (att (↑i) A / nm ↑i) + (NR + 4e-3)) -/ linarith only [this]
lemma fin (F : Facts) {a b} (l : a ≤ LB) (u : UB<b) : Claim a ∧ ¬Claim b := by
  have ne : ∃ f, particles.IsState f := by
    by_contra n
    --> n : ¬∃ f, particles.IsState f  ⊢ False
    linarith [upper F (L:=UB+1) fun f h => (n ⟨f,h⟩).elim]
  have lb : LB ∈ lowerBounds (particles.energy '' {f | particles.IsState f}) := by rintro _ ⟨f,h,rfl⟩; /-> f : (Fin 16 → Space) → ℝ;  h : f ∈ {f | particles.IsState f}  ⊢ LB ≤ particles.energy f -/ exact lower F h
  exact ⟨l.trans (le_csInf (Set.Nonempty.image _ ne) lb),fun h => u.not_ge (upper F fun f s => le_trans h (csInf_le ⟨_,lb⟩ ⟨f,s,rfl⟩))⟩
theorem main : Facts → Claim (-173.9644) ∧ ¬Claim (-135.5091) := by
  intro F
  --> F : Facts
  obtain ⟨-,-,-,-,-,-,-,-,-,-,-,-,a,b,-⟩ := id F
  --> a : -173.9644 ≤ LB;  b : UB < -135.5091
  exact fin F a b
```
